# Helium in very many dimensions: bounds proved in Lean

## Problem

I want a rigorous lower bound on the limit of D² times the ground-state energy of the helium atom in D dimensions, as D grows. Two electrons move around a fixed point nucleus of charge 2, with nonrelativistic kinetic energy and with 1/r interactions in every dimension. This limit is the starting point of the 1/D expansion of atomic structure, and unlike Hartree–Fock theory it keeps the electrons' correlation. I want one proof that the energy is at least bound/D² for every large enough D. The known value, from the leading term of that expansion and confirmed by my own variational calculations in up to 401 dimensions, is -10.951076565 hartree.

## Result

The exact value is -10.9510765645108965898206748447802372301738488035081142417765689414605463441994… The proved lower and upper bounds agree to 998999 decimal places. The bounds differ by 9.1e-999002 of the size of the lower one. The known value quoted above is only approximate.

## The claim in Lean 4

```lean
import Mathlib

open MeasureTheory

abbrev Space (D : ℕ) := EuclideanSpace ℝ (Fin D)

/-- The charge of the nucleus. -/
noncomputable def Z : ℝ := 2

/-- The Coulomb energy of two electrons at `x`, in `D` dimensions. -/
noncomputable def potential {D : ℕ} (x : Fin 2 → Space D) : ℝ :=
  1 / ‖x 0 - x 1‖ - Z / ‖x 0‖ - Z / ‖x 1‖

noncomputable def kinetic {D : ℕ} (ψ : (Fin 2 → Space D) → ℝ) (x : Fin 2 → Space D) : ℝ :=
  ∑ i, ∑ k, fderiv ℝ ψ x (Pi.single i (EuclideanSpace.single k 1)) ^ 2 / 2

/-- In every large enough dimension `D`, every state has energy at least `bound / D ^ 2`.
The electrons have opposite spins, so `ψ` need have no symmetry. -/
def Claim (bound : ℝ) : Prop :=
  ∀ᶠ D : ℕ in Filter.atTop, ∀ ψ : (Fin 2 → Space D) → ℝ,
    ContDiff ℝ (⊤ : ℕ∞) ψ → HasCompactSupport ψ →
    bound / D ^ 2 * ∫ x, ψ x ^ 2 ≤ ∫ x, (kinetic ψ x + potential x * ψ x ^ 2)
```

No numerical facts are assumed, so `Facts` below is just `True`.

## Proof

Comments that start with `-->` or `/->` are Lean's own output: what is new in the first goal and its hypotheses before the next tactic, apart from very long entries. In them, … is a subterm that hasn't changed since that goal or hypothesis was last shown.

```lean
/-! # The large-dimension limit of a two-electron atom

The limit of `D²` times the ground-state energy is exactly the infimum, over triangles, of the
effective potential `U` below. `solver/README.md` gives the argument in words.
This file is written by `solver/run.sh`. The theorem `main` is at the end. -/

/-! ## Part 1. Hardy's inequality puts the effective potential below the Hamiltonian -/

namespace LargeD
noncomputable section
open Filter Topology
open scoped RealInnerProductSpace

/-- The Gram determinant of the two positions, from the sides `r₁, r₂, r₁₂` of their triangle. -/
def gram (p q r : ℝ) : ℝ := p ^ 2 * q ^ 2 - ((p ^ 2 + q ^ 2 - r ^ 2) / 2) ^ 2

/-- The effective potential of the large-`D` limit. -/
def U (p q r : ℝ) : ℝ := (p ^ 2 + q ^ 2) / (8 * gram p q r) + 1 / r - Z / p - Z / q

/-- `-M` is a lower bound on the effective potential of every triangle. -/
def Depth (M : ℝ) : Prop := ∀ p q r, 0 < p → 0 < q → 0 < r → 0 < gram p q r → -M ≤ U p q r

abbrev Conf (D : ℕ) := Fin 2 → Space D

variable {D : ℕ} {ψ : Conf D → ℝ}

structure Test (ψ : Conf D → ℝ) : Prop where
  smooth : ContDiff ℝ (⊤ : ℕ∞) ψ
  supp : HasCompactSupport ψ

def ek (k : Fin D) : Space D := EuclideanSpace.single k 1
def dir (b : Fin 2 → ℝ) (k : Fin D) : Conf D := fun i => b i • ek k
def lin (a : Fin 2 → ℝ) (x : Conf D) : Space D := a 0 • x 0 + a 1 • x 1
def dot (a b : Fin 2 → ℝ) : ℝ := a 0 * b 0 + a 1 * b 1

/-- `(b₀ ∇₀ + b₁ ∇₁) ψ` -/
def grad (b : Fin 2 → ℝ) (ψ : Conf D → ℝ) (x : Conf D) : Space D :=
  WithLp.toLp 2 fun k => fderiv ℝ ψ x (dir b k)

def G (u v : Space D) : ℝ := ‖u‖ ^ 2 * ‖v‖ ^ 2 - ⟪u, v⟫ ^ 2

@[simp] lemma ek_self (k : Fin D) : ek k k = 1 := by simp [ek]
@[simp] lemma norm_ek (k : Fin D) : ‖ek k‖ = 1 := by simp [ek]
@[simp] lemma inner_ek (u : Space D) (k : Fin D) : ⟪u, ek k⟫ = u k := by
  simp [ek, EuclideanSpace.inner_single_right]
@[simp] lemma ek_inner (u : Space D) (k : Fin D) : ⟪ek k, u⟫ = u k := by
  rw [real_inner_comm, inner_ek]

lemma inner_sum' (u v : Space D) : ⟪u, v⟫ = ∑ k, u k * v k := by
  simp [PiLp.inner_apply, mul_comm]

lemma sum_sq (u : Space D) : ∑ k, u k ^ 2 = ‖u‖ ^ 2 := by
  rw [← real_inner_self_eq_norm_sq, inner_sum']; /-> ⊢ ∑ k, u.ofLp k ^ 2 = ∑ k, u.ofLp k * u.ofLp k -/ simp [sq]

lemma norm_shift (u : Space D) (t : ℝ) (k : Fin D) :
    ‖u + t • ek k‖ ^ 2 = ‖u‖ ^ 2 + 2 * t * u k + t ^ 2 := by
  simp [norm_add_sq_real, norm_smul, inner_smul_right, mul_assoc]

lemma lin_shift (a b : Fin 2 → ℝ) (x : Conf D) (t : ℝ) (k : Fin D) :
    lin a (x + t • dir b k) = lin a x + (t * dot a b) • ek k := by
  simp only [lin, dir, dot, Pi.add_apply, Pi.smul_apply]; /-> ⊢ a 0 • (x 0 + t • b 0 • ek k) + a 1 • (x 1 + t • b 1 • ek k) = a 0 • x 0 + a 1 • x 1 + (t * (a 0 * b 0 + a 1 * b 1)) • ek k -/ module

@[fun_prop] lemma lin_cont (a : Fin 2 → ℝ) : Continuous (lin (D := D) a) := by
  unfold lin; /-> ⊢ Continuous fun x => a 0 • x 0 + a 1 • x 1 -/ fun_prop

lemma G_nonneg (u v : Space D) : 0 ≤ G u v := by
  have := real_inner_mul_inner_self_le u v
  --> this : ⟪u, v⟫ * ⟪u, v⟫ ≤ ⟪u, u⟫ * ⟪v, v⟫
  simp only [real_inner_self_eq_norm_sq] at this
  --> this : ⟪u, v⟫ * ⟪u, v⟫ ≤ ‖u‖ ^ 2 * ‖v‖ ^ 2
  unfold G; /-> ⊢ 0 ≤ ‖u‖ ^ 2 * ‖v‖ ^ 2 - ⟪u, v⟫ ^ 2 -/ linarith

lemma G_comm (u v : Space D) : G u v = G v u := by
  unfold G; rw [real_inner_comm]; /-> ⊢ ‖u‖ ^ 2 * ‖v‖ ^ 2 - ⟪v, u⟫ ^ 2 = ‖v‖ ^ 2 * ‖u‖ ^ 2 - ⟪v, u⟫ ^ 2 -/ ring

lemma G_eq (u v : Space D) : G u v = gram ‖u‖ ‖v‖ ‖u - v‖ := by
  unfold G gram; rw [norm_sub_sq_real]; /-> ⊢ ‖u‖ ^ 2 * ‖v‖ ^ 2 - ⟪u, v⟫ ^ 2 = ‖u‖ ^ 2 * ‖v‖ ^ 2 - ((‖u‖ ^ 2 + ‖v‖ ^ 2 - (‖u‖ ^ 2 - 2 * ⟪u, v⟫ + ‖v‖ ^ 2)) / 2) ^ 2 -/ ring

lemma perp_sq (u v : Space D) : ‖‖v‖ ^ 2 • u - ⟪u, v⟫ • v‖ ^ 2 = ‖v‖ ^ 2 * G u v := by
  simp [norm_sub_sq_real, norm_smul, inner_smul_left, inner_smul_right, mul_pow, G]; /-> ⊢ (‖v‖ ^ 2) ^ 2 * ‖u‖ ^ 2 - 2 * (⟪u, v⟫ * (‖v‖ ^ 2 * ⟪u, v⟫)) + ⟪u, v⟫ ^ 2 * ‖v‖ ^ 2 = ‖v‖ ^ 2 * (‖u‖ ^ 2 * ‖v‖ ^ 2 - ⟪u, v⟫ ^ 2) -/ ring

lemma Test.cont (h : Test ψ) : Continuous ψ := h.smooth.continuous

lemma Test.diff (h : Test ψ) : Differentiable ℝ ψ := h.smooth.differentiable (by simp)

lemma Test.dcont (h : Test ψ) (v : Conf D) : Continuous fun x => fderiv ℝ ψ x v :=
  (h.smooth.continuous_fderiv (by simp)).clm_apply continuous_const

lemma Test.gcont (h : Test ψ) (b : Fin 2 → ℝ) : Continuous (grad b ψ) :=
  (PiLp.continuous_toLp 2 _).comp (continuous_pi fun _ => h.dcont _)

lemma Test.compact (h : Test ψ) {f : Conf D → ℝ}
    (h0 : ∀ x, ψ x = 0 → fderiv ℝ ψ x = 0 → f x = 0) : HasCompactSupport f :=
  HasCompactSupport.intro h.supp fun x hx =>
    h0 x (image_eq_zero_of_notMem_tsupport hx) (fderiv_of_notMem_tsupport ℝ hx)

lemma Test.int (h : Test ψ) {f : Conf D → ℝ} (hf : Continuous f)
    (h0 : ∀ x, ψ x = 0 → fderiv ℝ ψ x = 0 → f x = 0) : Integrable f :=
  hf.integrable_of_hasCompactSupport (h.compact h0)

lemma grad_zero {x : Conf D} (h : fderiv ℝ ψ x = 0) (b : Fin 2 → ℝ) : grad b ψ x = 0 := by
  ext k; /-> k : Fin D  ⊢ (grad b ψ x).ofLp k = WithLp.ofLp 0 k -/ simp [grad, h]

lemma Test.intW (h : Test ψ) {W : Conf D → ℝ} (hW : Continuous W) :
    Integrable fun x => W x * ψ x ^ 2 :=
  h.int (hW.mul (h.cont.pow 2)) fun x a _ => by simp [a]

lemma Test.intN (h : Test ψ) : Integrable fun x => ψ x ^ 2 :=
  h.int (h.cont.pow 2) fun x a _ => by simp [a]

lemma Test.intK (h : Test ψ) (b : Fin 2 → ℝ) : Integrable fun x => ‖grad b ψ x‖ ^ 2 :=
  h.int ((h.gcont b).norm.pow 2) fun x _ a => by simp [grad_zero a]

/-- `d` is the divergence of the vector field `F` along `b₀ ∇₀ + b₁ ∇₁`. -/
def HasDiv (b : Fin 2 → ℝ) (F : Conf D → Space D) (d : Conf D → ℝ) : Prop :=
  Continuous F ∧ ∃ F' : Fin D → Conf D → ℝ, (∀ k, Continuous (F' k)) ∧
    (∀ k x, HasDerivAt (fun t : ℝ => F (x + t • dir b k) k) (F' k x) 0) ∧ ∀ x, ∑ k, F' k x = d x

/-- Integration by parts: a divergence may be added to any pointwise inequality. -/
lemma Test.ibp (h : Test ψ) {b F d} (hd : HasDiv (D := D) b F d) (l : ℝ) {f g : Conf D → ℝ}
    (hf : Integrable f) (hg : Integrable g)
    (hle : ∀ᵐ x, f x ≤ g x + l * (d x * ψ x ^ 2 + 2 * ψ x * ⟪F x, grad b ψ x⟫)) :
    ∫ x, f x ≤ ∫ x, g x := by
  obtain ⟨hF, F', hc, hd, hs⟩ := hd
  --> hF : Continuous F;  F' : Fin D → Conf D → ℝ;  hc : ∀ (k : Fin D), Continuous (F' k)
  --> hd : ∀ (k : Fin D) (x : Conf D), HasDerivAt (fun t => (F (x + t • dir b k)).ofLp k) (F' k x) 0
  --> hs : ∀ (x : Conf D), ∑ k, F' k x = d x
  have c : ∀ k, Continuous fun x => F x k := fun k => (PiLp.continuous_apply 2 _ k).comp hF
  have i1 := fun k => h.intW (hc k)
  --> i1 : ∀ (k : Fin D), Integrable (fun x => F' k x * ψ x ^ 2) volume
  have i2 : ∀ k, Integrable fun x => F x k * (2 * ψ x * fderiv ℝ ψ x (dir b k)) := fun k =>
    h.int ((c k).mul ((continuous_const.mul h.cont).mul (h.dcont _))) fun x a _ => by simp [a]
  let T := fun k x => F' k x * ψ x ^ 2 + F x k * (2 * ψ x * fderiv ℝ ψ x (dir b k))
  have i3 : ∀ k, Integrable (T k) := fun k => (i1 k).add (i2 k)
  have z : ∀ k, ∫ x, T k x = 0 := fun k => by
    --> k : Fin D  ⊢ ∫ (x : Conf D), T k x = 0
    have := integral_bilinear_hasLineDerivAt_right_eq_neg_left_of_integrable (μ := volume)
      (B := ContinuousLinearMap.mul ℝ ℝ) (f := fun x => F x k) (g := fun x => ψ x ^ 2)
      (v := dir b k) (i1 k) (i2 k) (h.intW (c k)) (fun x _ => hd k x) fun x _ => by
        --> x : Conf D;  x✝ : x ∈ tsupport fun x => (F x).ofLp k
        --> ⊢ HasLineDerivAt ℝ (fun x => ψ x ^ 2) (2 * ψ x * (fderiv ℝ ψ x) (dir b k)) x (dir b k)
        have := HasDerivAt.fun_pow ((h.diff x).hasFDerivAt.hasLineDerivAt (dir b k)) 2
        --> this : HasDerivAt (fun i => ψ (x + i • dir b k) ^ 2) (↑2 * ψ (x + 0 • dir b k) ^ (2 - 1) * (fderiv ℝ ψ x) (dir b k)) 0
        exact this.congr_deriv (by simp)
    --> this : ∫ (x : Conf D), ((ContinuousLinearMap.mul ℝ ℝ) ((F x).ofLp k)) (2 * ψ x * (fderiv ℝ ψ x) (dir b k)) = -∫ (x : Conf D), ((ContinuousLinearMap.mul ℝ ℝ) (F' k x)) (ψ x ^ 2)
    simp only [ContinuousLinearMap.mul_apply'] at this
    --> this : ∫ (x : Conf D), (F x).ofLp k * (2 * ψ x * (fderiv ℝ ψ x) (dir b k)) = -∫ (x : Conf D), F' k x * ψ x ^ 2
    rw [integral_add (i1 k) (i2 k), this]; /-> ⊢ (∫ (a : Conf D), F' k a * ψ a ^ 2) + -∫ (x : Conf D), F' k x * ψ x ^ 2 = 0 -/ ring
  have i4 : Integrable fun x => l * ∑ k, T k x :=
    (integrable_finsetSum _ fun k _ => i3 k).const_mul l
  calc ∫ x, f x ≤ ∫ x, (g x + l * ∑ k, T k x) := by
        refine integral_mono_ae hf (hg.add i4) (hle.mono fun x hx => hx.trans_eq ?_)
        --> x : Conf D;  hx : f x ≤ g x + l * (d x * ψ x ^ 2 + 2 * ψ x * ⟪F x, grad b ψ x⟫)
        --> ⊢ g x + l * (d x * ψ x ^ 2 + 2 * ψ x * ⟪F x, grad b ψ x⟫) = (fun x => g x + l * ∑ k, T k x) x
        simp only [T, ← hs, inner_sum', grad]
        --> ⊢ g x + l * ((∑ k, F' k x) * ψ x ^ 2 + 2 * ψ x * ∑ x_1, (F x).ofLp x_1 * (fderiv ℝ ψ x) (dir b x_1)) = g x + l * ∑ x_1, (F' x_1 x * ψ x ^ 2 + (F x).ofLp x_1 * (2 * ψ x * (fderiv ℝ ψ x) (dir b x_1)))
        rw [Finset.sum_mul, Finset.mul_sum _ _ (2 * ψ x), ← Finset.sum_add_distrib]
        --> ⊢ g x + l * ∑ x_1, (F' x_1 x * ψ x ^ 2 + 2 * ψ x * ((F x).ofLp x_1 * (fderiv ℝ ψ x) (dir b x_1))) = …
        congr 2; /-> ⊢ ∑ x_1, (F' x_1 x * ψ x ^ 2 + 2 * ψ x * ((F x).ofLp x_1 * (fderiv ℝ ψ x) (dir b x_1))) = ∑ x_1, (F' x_1 x * ψ x ^ 2 + (F x).ofLp x_1 * (2 * ψ x * (fderiv ℝ ψ x) (dir b x_1))) -/ exact Finset.sum_congr rfl fun k _ => by ring
    _ = _ := by
        rw [integral_add hg i4, integral_const_mul, integral_finsetSum _ fun k _ => i3 k]
        --> ⊢ (∫ (a : Conf D), g a) + l * ∑ i, ∫ (a : Conf D), T i a ∂volume = ∫ (x : Conf D), g x
        simp [z]

/-- Fatou's lemma, to remove a regularisation. -/
lemma fatou {f : ℝ → Conf D → ℝ} {C : ℝ}
    (h : ∀ ε > 0, (∀ x, 0 ≤ f ε x) ∧ Integrable (f ε) ∧ ∫ x, f ε x ≤ C)
    (hc : ∀ᵐ x, ContinuousAt (f · x) 0) : Integrable (f 0) ∧ ∫ x, f 0 x ≤ C := by
  have H := fun n : ℕ => h (1 / (n + 1)) (by positivity)
  --> H : ∀ (n : ℕ), (∀ (x : Conf D), 0 ≤ f (1 / (↑n + 1)) x) ∧ Integrable (f (1 / (↑n + 1))) volume ∧ ∫ (x : Conf D), f (1 / (↑n + 1)) x ≤ C
  have t : ∀ᵐ x, Tendsto (fun n : ℕ => f (1 / (n + 1)) x) atTop (𝓝 (f 0 x)) :=
    hc.mono fun x hx => hx.tendsto.comp tendsto_one_div_add_atTop_nhds_zero_nat
  have m := aestronglyMeasurable_of_tendsto_ae _ (fun n => (H n).2.1.1) t
  --> m : AEStronglyMeasurable (f 0) volume
  have p : 0 ≤ᵐ[volume] f 0 := t.mono fun x hx => ge_of_tendsto' hx fun n => (H n).1 x
  have l : ∫⁻ x, ENNReal.ofReal (f 0 x) ≤ ENNReal.ofReal C := by
    rw [← lintegral_congr_ae (t.mono fun x hx => (ENNReal.tendsto_ofReal hx).liminf_eq)]
    --> ⊢ ∫⁻ (a : Conf D), liminf (fun a_1 => ENNReal.ofReal (f (1 / (↑a_1 + 1)) a)) atTop ≤ ENNReal.ofReal C
    refine (lintegral_liminf_le' fun n => (H n).2.1.aemeasurable.ennreal_ofReal).trans ?_
    --> ⊢ liminf (fun i => ∫⁻ (a : Conf D), ENNReal.ofReal (f (1 / (↑i + 1)) a) ∂volume) atTop ≤ ENNReal.ofReal C
    refine liminf_le_of_frequently_le' (Frequently.of_forall fun n => ?_)
    --> n : ℕ  ⊢ ∫⁻ (a : Conf D), ENNReal.ofReal (f (1 / (↑n + 1)) a) ∂volume ≤ ENNReal.ofReal C
    rw [← ofReal_integral_eq_lintegral_ofReal (H n).2.1 (ae_of_all _ (H n).1)]
    --> ⊢ ENNReal.ofReal (∫ (x : Conf D), f (1 / (↑n + 1)) x ∂volume) ≤ ENNReal.ofReal C
    exact ENNReal.ofReal_le_ofReal (H n).2.2
  refine ⟨⟨m, (hasFiniteIntegral_iff_ofReal p).2 (l.trans_lt ENNReal.ofReal_lt_top)⟩, ?_⟩
  --> ⊢ ∫ (x : Conf D), f 0 x ≤ C
  rw [integral_eq_lintegral_of_nonneg_ae p m]
  --> ⊢ (∫⁻ (a : Conf D), ENNReal.ofReal (f 0 a)).toReal ≤ C
  exact ENNReal.toReal_le_of_le_ofReal ((integral_nonneg (H 0).1).trans (H 0).2.2) l

/-- Collinear configurations have measure zero. -/
lemma ae_G (hD : 4 ≤ D) : ∀ᵐ x : Conf D, 0 < G (x 0) (x 1) := by
  have sp : ∀ u : Space D, ∀ᵐ v : Space D, v ∉ Submodule.span ℝ {u} := fun u => by
    --> u : Space D  ⊢ ∀ᵐ (v : Space D), v ∉ ℝ ∙ u
    refine measure_eq_zero_iff_ae_notMem.1 (Measure.addHaar_submodule _ _ fun e => ?_)
    --> e : ℝ ∙ u = ⊤  ⊢ False
    have := finrank_span_le_card (R := ℝ) ({u} : Set (Space D))
    --> this : Module.finrank ℝ ↥(ℝ ∙ u) ≤ {u}.toFinset.card
    rw [e] at this; simp at this; /-> this : D ≤ 1 -/ omega
  refine (volume_preserving_finTwoArrow (Space D)).quasiMeasurePreserving.ae
    (p := fun z => 0 < G z.1 z.2) ((Measure.ae_prod_iff_ae_ae ?_).2 ?_)
  --> ⊢ MeasurableSet {x | 0 < G x.1 x.2}
  · exact (isOpen_lt continuous_const (by unfold G; fun_prop)).measurableSet
  --> ⊢ ∀ᵐ (x : Space D) (y : Space D), 0 < G (x, y).1 (x, y).2
  filter_upwards [sp 0] with u hu
  --> u : Space D;  hu : u ∉ ℝ ∙ 0  ⊢ ∀ᵐ (y : Space D), 0 < G u y
  filter_upwards [sp u] with v hv
  --> v : Space D;  hv : v ∉ ℝ ∙ u  ⊢ 0 < G u v
  have hu : u ≠ 0 := by simpa using hu
  refine (G_nonneg u v).lt_of_ne' fun e => hv ?_
  --> e : G u v = 0  ⊢ v ∈ ℝ ∙ u
  have := perp_sq v u
  --> this : ‖‖u‖ ^ 2 • v - ⟪v, u⟫ • u‖ ^ 2 = ‖u‖ ^ 2 * G v u
  rw [G_comm, e, mul_zero, sq_eq_zero_iff, norm_eq_zero, sub_eq_zero] at this
  --> this : ‖u‖ ^ 2 • v = ⟪v, u⟫ • u
  rw [← Submodule.smul_mem_iff _ (show ‖u‖ ^ 2 ≠ 0 by positivity), this]
  --> ⊢ ⟪v, u⟫ • u ∈ ℝ ∙ u
  exact Submodule.smul_mem _ _ (Submodule.mem_span_singleton_self u)

lemma lin_pos {a b : Fin 2 → ℝ} (hs : 0 < dot a b) {x : Conf D} (h : 0 < G (x 0) (x 1)) :
    0 < ‖lin a x‖ := by
  refine norm_pos_iff.2 fun e => (mul_pos hs h).ne' ?_
  --> e : lin a x = 0  ⊢ dot a b * G (x 0) (x 1) = 0
  have e0 : ⟪x 0, lin a x⟫ = 0 := by simp [e]
  have e1 : ⟪lin a x, x 1⟫ = 0 := by simp [e]
  simp only [lin, inner_add_left, inner_add_right, real_inner_smul_left, real_inner_smul_right,
    real_inner_self_eq_norm_sq] at e0 e1
  --> e0 : a 0 * ‖x 0‖ ^ 2 + a 1 * ⟪x 0, x 1⟫ = 0;  e1 : a 0 * ⟪x 0, x 1⟫ + a 1 * ‖x 1‖ ^ 2 = 0
  unfold dot G
  --> ⊢ (a 0 * b 0 + a 1 * b 1) * (‖x 0‖ ^ 2 * ‖x 1‖ ^ 2 - ⟪x 0, x 1⟫ ^ 2) = 0
  linear_combination (b 0 * ‖x 1‖ ^ 2 - b 1 * ⟪x 0, x 1⟫) * e0 +
    (b 1 * ‖x 0‖ ^ 2 - b 0 * ⟪x 0, x 1⟫) * e1

lemma quad_deriv {f : ℝ → ℝ} (b c : ℝ) (h : ∀ t, f t = f 0 + b * t + c * t ^ 2) :
    HasDerivAt f b 0 := by
  rw [funext h]
  --> ⊢ HasDerivAt (fun x => f 0 + b * x + c * x ^ 2) b 0
  exact ((((hasDerivAt_id' 0).const_mul b).const_add (f 0)).fun_add
    ((hasDerivAt_pow 2 0).const_mul c)).congr_deriv (by simp)

lemma complete_sq (c : ℝ) (F p : Space D) : 0 ≤ ‖p‖ ^ 2 + 2 * c * ⟪F, p⟫ + c ^ 2 * ‖F‖ ^ 2 := by
  have := sq_nonneg ‖c • F + p‖
  --> this : 0 ≤ ‖c • F + p‖ ^ 2
  rw [norm_add_sq_real, norm_smul, real_inner_smul_left, mul_pow, Real.norm_eq_abs, sq_abs] at this
  --> this : 0 ≤ c ^ 2 * ‖F‖ ^ 2 + 2 * (c * ⟪F, p⟫) + ‖p‖ ^ 2
  linarith

/-- Hardy's inequality for one electron, in the `D - 1` directions perpendicular to the other. -/
lemma Test.hardy (h : Test ψ) (hD : 4 ≤ D) (b c : Fin 2 → ℝ) (h1 : dot b b = 1) (h0 : dot c b = 0)
    (hG : ∀ᵐ x : Conf D, 0 < G (lin b x) (lin c x)) :
    Integrable (fun x => (D - 3 : ℝ) ^ 2 / 4 * ‖lin c x‖ ^ 2 / G (lin b x) (lin c x) * ψ x ^ 2) ∧
    ∫ x, (D - 3 : ℝ) ^ 2 / 4 * ‖lin c x‖ ^ 2 / G (lin b x) (lin c x) * ψ x ^ 2 ≤
      ∫ x, ‖grad b ψ x‖ ^ 2 := by
  have hD' : (0 : ℝ) < D - 3 := by have : (4 : ℝ) ≤ D := mod_cast hD
                                   linarith
  have := fatou (C := ∫ x, ‖grad b ψ x‖ ^ 2)
    (f := fun ε x => (D - 3 : ℝ) ^ 2 / 4 * ‖lin c x‖ ^ 2 / (G (lin b x) (lin c x) + ε) * ψ x ^ 2)
    (fun ε hε => ?_) (hG.mono fun x hx => by fun_prop (disch := positivity))
  --> this : Integrable (fun x => (↑D - 3) ^ 2 / 4 * ‖lin c x‖ ^ 2 / (G (lin b x) (lin c x) + 0) * ψ x ^ 2) volume ∧ ∫ (x : Conf D), (↑D - 3) ^ 2 / 4 * ‖lin c x‖ ^ 2 / (G (lin b x) (lin c x) + 0) * ψ x ^ 2 ≤ ∫ (x : Conf D), ‖grad b ψ x‖ ^ 2
  · simpa only [add_zero] using this
  --> ε : ℝ;  hε : ε > 0
  --> ⊢ (∀ (x : Conf D), 0 ≤ (↑D - 3) ^ 2 / 4 * ‖lin c x‖ ^ 2 / (G (lin b x) (lin c x) + ε) * ψ x ^ 2) ∧ Integrable (fun x => (↑D - 3) ^ 2 / 4 * ‖lin c x‖ ^ 2 / (G (lin b x) (lin c x) + ε) * ψ x ^ 2) volume ∧ ∫ (x : Conf D), (↑D - 3) ^ 2 / 4 * ‖lin c x‖ ^ 2 / (G (lin b x) (lin c x) + ε) * ψ x ^ 2 ≤ ∫ (x : Conf D), ‖grad b ψ x‖ ^ 2
  let g := fun x : Conf D => G (lin b x) (lin c x) + ε
  have pos : ∀ x, 0 < g x := fun x => add_pos_of_nonneg_of_pos (G_nonneg _ _) hε
  have ne := fun x => (pos x).ne'
  --> ne : ∀ (x : Conf D), g x ≠ 0
  have gc : Continuous g := by unfold g G; /-> ⊢ Continuous fun x => ‖lin b x‖ ^ 2 * ‖lin c x‖ ^ 2 - ⟪lin b x, lin c x⟫ ^ 2 + ε -/ fun_prop
  have ic : Continuous fun x => (g x)⁻¹ := gc.inv₀ ne
  let P := fun x : Conf D => ‖lin c x‖ ^ 2 • lin b x - ⟪lin b x, lin c x⟫ • lin c x
  have Pc : Continuous P := by unfold P; /-> ⊢ Continuous fun x => ‖lin c x‖ ^ 2 • lin b x - ⟪lin b x, lin c x⟫ • lin c x -/ fun_prop
  have hP : ∀ x, ‖P x‖ ^ 2 = ‖lin c x‖ ^ 2 * (g x - ε) := fun x => by simp [P, g, perp_sq]
  have hd : HasDiv b (fun x => (g x)⁻¹ • P x)
      fun x => (g x)⁻¹ * (D * ‖lin c x‖ ^ 2 - ‖lin c x‖ ^ 2) - (g x)⁻¹ ^ 2 * (2 * ‖P x‖ ^ 2) := by
    refine ⟨ic.smul Pc,
      fun k x => (g x)⁻¹ * (‖lin c x‖ ^ 2 - lin c x k ^ 2) - (g x)⁻¹ ^ 2 * (2 * P x k ^ 2),
      fun k => (ic.mul (by fun_prop)).sub ((ic.pow 2).mul (by fun_prop)), fun k x => ?_, fun x => ?_⟩
    --> k : Fin D;  x : Conf D
    --> ⊢ HasDerivAt (fun t => ((fun x => (g x)⁻¹ • P x) (x + t • dir b k)).ofLp k) ((fun k x => (g x)⁻¹ * (‖lin c x‖ ^ 2 - (lin c x).ofLp k ^ 2) - (g x)⁻¹ ^ 2 * (2 * (P x).ofLp k ^ 2)) k x) 0
    · have d1 : HasDerivAt (fun t : ℝ => g (x + t • dir b k)) (2 * P x k) 0 :=
        quad_deriv _ (‖lin c x‖ ^ 2 - lin c x k ^ 2) fun t => by
          --> t : ℝ  ⊢ g (x + t • dir b k) = g (x + 0 • dir b k) + 2 * (P x).ofLp k * t + … * t ^ 2
          simp [g, P, G, lin_shift, h0, h1, norm_shift, inner_add_left, inner_smul_left]; /-> ⊢ (‖lin b x‖ ^ 2 + 2 * t * (lin b x).ofLp k + t ^ 2) * ‖lin c x‖ ^ 2 - (⟪lin b x, lin c x⟫ + t * (lin c x).ofLp k) ^ 2 + ε = ‖lin b x‖ ^ 2 * ‖lin c x‖ ^ 2 - ⟪lin b x, lin c x⟫ ^ 2 + ε + 2 * (‖lin c x‖ ^ 2 * (lin b x).ofLp k - ⟪lin b x, lin c x⟫ * (lin c x).ofLp k) * t + … -/ ring
      have d2 : HasDerivAt (fun t : ℝ => P (x + t • dir b k) k) (‖lin c x‖ ^ 2 - lin c x k ^ 2) 0 :=
        quad_deriv _ 0 fun t => by
          --> t : ℝ  ⊢ (P (x + t • dir b k)).ofLp k = (P (x + 0 • dir b k)).ofLp k + … * t + 0 * t ^ 2
          simp [P, lin_shift, h0, h1, inner_add_left, inner_smul_left]; /-> ⊢ ‖lin c x‖ ^ 2 * (lin b x).ofLp k + ‖lin c x‖ ^ 2 * t - (⟪lin b x, lin c x⟫ + t * (lin c x).ofLp k) * (lin c x).ofLp k = ‖lin c x‖ ^ 2 * (lin b x).ofLp k - ⟪lin b x, lin c x⟫ * (lin c x).ofLp k + … -/ ring
      refine ((d1.fun_inv (ne _)).fun_mul d2).congr_deriv ?_
      --> ⊢ -(2 * (P x).ofLp k) / g (x + 0 • dir b k) ^ 2 * (P (x + 0 • dir b k)).ofLp k + (g (x + 0 • dir b k))⁻¹ * … = (fun k x => (g x)⁻¹ * (‖lin c x‖ ^ 2 - (lin c x).ofLp k ^ 2) - …) k x
      simp only [zero_smul, add_zero]; /-> ⊢ -(2 * (P x).ofLp k) / g x ^ 2 * (P x).ofLp k + … = (g x)⁻¹ * (‖lin c x‖ ^ 2 - (lin c x).ofLp k ^ 2) - … -/ ring_nf
    --> x : Conf D
    --> ⊢ ∑ k, (fun k x => (g x)⁻¹ * (‖lin c x‖ ^ 2 - (lin c x).ofLp k ^ 2) - (g x)⁻¹ ^ 2 * (2 * (P x).ofLp k ^ 2)) k x = (fun x => …) x
    · simp only [Finset.sum_sub_distrib, ← Finset.mul_sum, sum_sq]; /-> ⊢ (g x)⁻¹ * (∑ x_1, ‖lin c x‖ ^ 2 - ‖lin c x‖ ^ 2) - (g x)⁻¹ ^ 2 * (2 * ‖P x‖ ^ 2) = … -/ simp
  have i := h.intW (W := fun x => (D - 3 : ℝ) ^ 2 / 4 * ‖lin c x‖ ^ 2 / g x)
    (Continuous.div (by fun_prop) gc ne)
  --> i : Integrable (fun x => (↑D - 3) ^ 2 / 4 * ‖lin c x‖ ^ 2 / g x * ψ x ^ 2) volume
  refine ⟨fun x => mul_nonneg (div_nonneg (by positivity) (pos x).le) (sq_nonneg _), i,
    h.ibp hd ((D - 3) / 2) i (h.intK b) (ae_of_all _ fun x => ?_)⟩
  --> x : Conf D
  --> ⊢ … ≤ ‖grad b ψ x‖ ^ 2 + (↑D - 3) / 2 * (((g x)⁻¹ * (↑D * ‖lin c x‖ ^ 2 - ‖lin c x‖ ^ 2) - (g x)⁻¹ ^ 2 * (2 * ‖P x‖ ^ 2)) * ψ x ^ 2 + 2 * ψ x * ⟪(g x)⁻¹ • P x, grad b ψ x⟫)
  have s := complete_sq ((D - 3) / 2 * ψ x) ((g x)⁻¹ • P x) (grad b ψ x)
  --> s : 0 ≤ ‖grad b ψ x‖ ^ 2 + 2 * ((↑D - 3) / 2 * ψ x) * ⟪(g x)⁻¹ • P x, grad b ψ x⟫ + ((↑D - 3) / 2 * ψ x) ^ 2 * ‖(g x)⁻¹ • P x‖ ^ 2
  rw [norm_smul, mul_pow ‖_‖, Real.norm_eq_abs, sq_abs] at s
  --> s : 0 ≤ … + ((↑D - 3) / 2 * ψ x) ^ 2 * ((g x)⁻¹ ^ 2 * ‖P x‖ ^ 2)
  have := pos x
  --> this : 0 < g x
  have r : 0 ≤ ((D - 3 : ℝ) + (D - 3) ^ 2 / 4) * ‖lin c x‖ ^ 2 * ε / g x ^ 2 * ψ x ^ 2 := by positivity
  refine (le_add_of_nonneg_right (add_nonneg s r)).trans_eq ?_
  --> ⊢ … + (‖grad b ψ x‖ ^ 2 + 2 * ((↑D - 3) / 2 * ψ x) * ⟪(g x)⁻¹ • P x, grad b ψ x⟫ + ((↑D - 3) / 2 * ψ x) ^ 2 * ((g x)⁻¹ ^ 2 * ‖P x‖ ^ 2) + (↑D - 3 + (↑D - 3) ^ 2 / 4) * ‖lin c x‖ ^ 2 * ε / g x ^ 2 * ψ x ^ 2) = …
  change (D - 3 : ℝ) ^ 2 / 4 * ‖lin c x‖ ^ 2 / g x * ψ x ^ 2 + _ = _
  --> ⊢ (↑D - 3) ^ 2 / 4 * ‖lin c x‖ ^ 2 / g x * ψ x ^ 2 + … = …
  rw [hP]; generalize ⟪(g x)⁻¹ • P x, grad b ψ x⟫ = w
  --> w : ℝ
  --> ⊢ … + (‖grad b ψ x‖ ^ 2 + 2 * ((↑D - 3) / 2 * ψ x) * w + ((↑D - 3) / 2 * ψ x) ^ 2 * ((g x)⁻¹ ^ 2 * (‖lin c x‖ ^ 2 * (g x - ε))) + …) = ‖grad b ψ x‖ ^ 2 + (↑D - 3) / 2 * ((… - (g x)⁻¹ ^ 2 * (2 * (‖lin c x‖ ^ 2 * (g x - ε)))) * ψ x ^ 2 + 2 * ψ x * w)
  field_simp; /-> ⊢ (↑D - 3) ^ 2 * ‖lin c x‖ ^ 2 * g x * ψ x ^ 2 * 2 ^ 2 + (4 * (g x ^ 2 * 2 ^ 2 * (‖grad b ψ x‖ ^ 2 + (↑D - 3) * ψ x * w) + (↑D - 3) ^ 2 * ‖lin c x‖ ^ 2 * ψ x ^ 2 * (g x - ε)) + (↑D - 3) * ‖lin c x‖ ^ 2 * ψ x ^ 2 * 2 ^ 2 * ε * (4 + (↑D - 3))) = 4 * 2 * (g x ^ 2 * ‖grad b ψ x‖ ^ 2 * 2 + (↑D - 3) * ψ x * (‖lin c x‖ ^ 2 * ψ x * (g x * (↑D - 1) - 2 * (g x - ε)) + g x ^ 2 * 2 * w)) -/ ring

/-- A regularised length. -/
def rho (ε : ℝ) (y : Space D) : ℝ := √(‖y‖ ^ 2 + ε ^ 2)

lemma rho_pos {ε : ℝ} (h : 0 < ε) (y : Space D) : 0 < rho ε y := by unfold rho; /-> ⊢ 0 < √(‖y‖ ^ 2 + ε ^ 2) -/ positivity

lemma rho_sq (ε : ℝ) (y : Space D) : rho ε y ^ 2 = ‖y‖ ^ 2 + ε ^ 2 := Real.sq_sqrt (by positivity)

lemma le_rho (ε : ℝ) (y : Space D) : ‖y‖ ≤ rho ε y := Real.le_sqrt_of_sq_le (by nlinarith)

lemma rho_cont {ε : ℝ} (h : 0 < ε) (a : Fin 2 → ℝ) :
    Continuous fun x : Conf D => (rho ε (lin a x))⁻¹ :=
  Continuous.inv₀ (by unfold rho; fun_prop) fun _ => (rho_pos h _).ne'

lemma unit_le {ε : ℝ} (h : 0 < ε) (y : Space D) : ‖(rho ε y)⁻¹ • y‖ ^ 2 ≤ 1 := by
  have := rho_pos h y
  --> this : 0 < rho ε y
  rw [norm_smul, Real.norm_of_nonneg (by positivity)]
  --> ⊢ ((rho ε y)⁻¹ * ‖y‖) ^ 2 ≤ 1
  exact pow_le_one₀ (by positivity) (inv_mul_le_one_of_le₀ (le_rho _ _) this.le)

lemma unit_div {ε : ℝ} (h : 0 < ε) (a b : Fin 2 → ℝ) :
    HasDiv (D := D) b (fun x => (rho ε (lin a x))⁻¹ • lin a x)
      fun x => dot a b * ((D - 1) / rho ε (lin a x) + ε ^ 2 / rho ε (lin a x) ^ 3) := by
  have ic := rho_cont (D := D) h a
  --> ic : Continuous fun x => (rho ε (lin a x))⁻¹
  refine ⟨ic.smul (lin_cont a),
    fun k x => dot a b * ((rho ε (lin a x))⁻¹ - (rho ε (lin a x))⁻¹ ^ 3 * lin a x k ^ 2),
    fun k => continuous_const.mul (ic.sub ((ic.pow 3).mul (by fun_prop))), fun k x => ?_, fun x => ?_⟩
  --> k : Fin D;  x : Conf D
  --> ⊢ HasDerivAt (fun t => (… (x + t • dir b k)).ofLp k) ((fun k x => dot a b * ((rho ε (lin a x))⁻¹ - (rho ε (lin a x))⁻¹ ^ 3 * (lin a x).ofLp k ^ 2)) k x) 0
  · have d1 : HasDerivAt (fun t : ℝ => ‖lin a (x + t • dir b k)‖ ^ 2 + ε ^ 2)
        (2 * dot a b * lin a x k) 0 :=
      quad_deriv _ (dot a b ^ 2) fun t => by simp only [lin_shift, norm_shift]; /-> t : ℝ  ⊢ ‖lin a x‖ ^ 2 + 2 * (t * dot a b) * (lin a x).ofLp k + (t * dot a b) ^ 2 + ε ^ 2 = ‖lin a x‖ ^ 2 + 2 * (0 * dot a b) * (lin a x).ofLp k + (0 * dot a b) ^ 2 + ε ^ 2 + 2 * dot a b * (lin a x).ofLp k * t + dot a b ^ 2 * t ^ 2 -/ ring
    have d2 : HasDerivAt (fun t : ℝ => lin a (x + t • dir b k) k) (dot a b) 0 :=
      quad_deriv _ 0 fun t => by simp [lin_shift]; /-> t : ℝ  ⊢ t * dot a b = dot a b * t -/ ring
    refine (((d1.sqrt (by positivity)).fun_inv (by positivity)).fun_mul d2).congr_deriv ?_
    --> ⊢ -(2 * dot a b * (lin a x).ofLp k / (2 * √(‖lin a (x + 0 • dir b k)‖ ^ 2 + ε ^ 2))) / √(‖lin a (x + 0 • dir b k)‖ ^ 2 + ε ^ 2) ^ 2 * (lin a (x + 0 • dir b k)).ofLp k + (√(‖lin a (x + 0 • dir b k)‖ ^ 2 + ε ^ 2))⁻¹ * dot a b = … k x
    simp only [zero_smul, add_zero, rho]
    --> ⊢ -(2 * dot a b * (lin a x).ofLp k / (2 * √(‖lin a x‖ ^ 2 + ε ^ 2))) / √(‖lin a x‖ ^ 2 + ε ^ 2) ^ 2 * (lin a x).ofLp k + (√(‖lin a x‖ ^ 2 + ε ^ 2))⁻¹ * dot a b = dot a b * ((√(‖lin a x‖ ^ 2 + ε ^ 2))⁻¹ - (√(‖lin a x‖ ^ 2 + ε ^ 2))⁻¹ ^ 3 * (lin a x).ofLp k ^ 2)
    generalize √(‖lin a x‖ ^ 2 + ε ^ 2) = w; /-> w : ℝ  ⊢ -(2 * dot a b * (lin a x).ofLp k / (2 * w)) / w ^ 2 * (lin a x).ofLp k + w⁻¹ * dot a b = dot a b * (w⁻¹ - w⁻¹ ^ 3 * (lin a x).ofLp k ^ 2) -/ ring
  --> x : Conf D
  --> ⊢ ∑ k, (fun k x => dot a b * ((rho ε (lin a x))⁻¹ - (rho ε (lin a x))⁻¹ ^ 3 * (lin a x).ofLp k ^ 2)) k x = (fun x => …) x
  · have := rho_pos h (lin a x)
    --> this : 0 < rho ε (lin a x)
    simp only [Finset.sum_sub_distrib, ← Finset.mul_sum, sum_sq]
    --> ⊢ dot a b * (∑ x_1, (rho ε (lin a x))⁻¹ - (rho ε (lin a x))⁻¹ ^ 3 * ‖lin a x‖ ^ 2) = …
    rw [eq_sub_of_add_eq (rho_sq ε (lin a x)).symm, Finset.sum_const, Finset.card_fin, nsmul_eq_mul]
    --> ⊢ dot a b * (↑D * (rho ε (lin a x))⁻¹ - (rho ε (lin a x))⁻¹ ^ 3 * (rho ε (lin a x) ^ 2 - ε ^ 2)) = …
    field_simp; /-> ⊢ dot a b * (↑D * rho ε (lin a x) ^ 2 - (rho ε (lin a x) ^ 2 - ε ^ 2)) = dot a b * (rho ε (lin a x) ^ 2 * (↑D - 1) + ε ^ 2) -/ ring

/-- The hydrogen atom's lower bound, which also shows that Coulomb energies are integrable. -/
lemma Test.hydrogen (h : Test ψ) (hD : 4 ≤ D) {a b : Fin 2 → ℝ} (hs : 0 < dot a b) {l : ℝ} (hl : 0 < l) :
    Integrable (fun x => ‖lin a x‖⁻¹ * ψ x ^ 2) ∧ ∫ x, ‖lin a x‖⁻¹ * ψ x ^ 2 ≤
      ((∫ x, ‖grad b ψ x‖ ^ 2) + l ^ 2 * ∫ x, ψ x ^ 2) / (l * dot a b * (D - 1)) := by
  have hD' : (0 : ℝ) < D - 1 := by have : (4 : ℝ) ≤ D := mod_cast hD
                                   linarith
  have := fatou (C := ((∫ x, ‖grad b ψ x‖ ^ 2) + l ^ 2 * ∫ x, ψ x ^ 2) / (l * dot a b * (D - 1)))
    (f := fun ε x => (rho ε (lin a x))⁻¹ * ψ x ^ 2) (fun ε hε => ?_)
    ((ae_G hD).mono fun x hx => by
      --> x : Conf D;  hx : 0 < G (x 0) (x 1)  ⊢ ContinuousAt (fun x_1 => (rho x_1 (lin a x))⁻¹ * ψ x ^ 2) 0
      have := lin_pos hs hx
      --> this : 0 < ‖lin a x‖
      unfold rho; /-> ⊢ ContinuousAt (fun x_1 => (√(‖lin a x‖ ^ 2 + x_1 ^ 2))⁻¹ * ψ x ^ 2) 0 -/ fun_prop (disch := positivity))
  --> this : Integrable (fun x => (rho 0 (lin a x))⁻¹ * ψ x ^ 2) volume ∧ ∫ (x : Conf D), (rho 0 (lin a x))⁻¹ * ψ x ^ 2 ≤ ((∫ (x : Conf D), ‖grad b ψ x‖ ^ 2) + l ^ 2 * ∫ (x : Conf D), ψ x ^ 2) / (l * dot a b * (↑D - 1))
  · simpa [rho] using this
  --> ε : ℝ;  hε : ε > 0
  --> ⊢ (∀ (x : Conf D), 0 ≤ (rho ε (lin a x))⁻¹ * ψ x ^ 2) ∧ Integrable (fun x => (rho ε (lin a x))⁻¹ * ψ x ^ 2) volume ∧ ∫ (x : Conf D), (rho ε (lin a x))⁻¹ * ψ x ^ 2 ≤ …
  have i := h.intW (rho_cont hε a)
  --> i : Integrable (fun x => (rho ε (lin a x))⁻¹ * ψ x ^ 2) volume
  refine ⟨fun x => by unfold rho; positivity, i, ?_⟩
  --> ⊢ ∫ (x : Conf D), (rho ε (lin a x))⁻¹ * ψ x ^ 2 ≤ ((∫ (x : Conf D), ‖grad b ψ x‖ ^ 2) + l ^ 2 * ∫ (x : Conf D), ψ x ^ 2) / (l * dot a b * (↑D - 1))
  rw [le_div_iff₀' (by positivity), ← integral_const_mul, ← integral_const_mul,
    ← integral_add (h.intK b) (h.intN.const_mul _)]
  --> ⊢ ∫ (a_1 : Conf D), l * dot a b * (↑D - 1) * ((rho ε (lin a a_1))⁻¹ * ψ a_1 ^ 2) ≤ ∫ (a : Conf D), ‖grad b ψ a‖ ^ 2 + l ^ 2 * ψ a ^ 2
  refine h.ibp (unit_div hε a b) l (i.const_mul _) ((h.intK b).add (h.intN.const_mul _))
    (ae_of_all _ fun x => ?_)
  --> x : Conf D
  --> ⊢ l * dot a b * (↑D - 1) * ((rho ε (lin a x))⁻¹ * ψ x ^ 2) ≤ ‖grad b ψ x‖ ^ 2 + l ^ 2 * ψ x ^ 2 + l * (dot a b * ((↑D - 1) / rho ε (lin a x) + ε ^ 2 / rho ε (lin a x) ^ 3) * ψ x ^ 2 + 2 * ψ x * ⟪(rho ε (lin a x))⁻¹ • lin a x, grad b ψ x⟫)
  have := rho_pos hε (lin a x)
  --> this : 0 < rho ε (lin a x)
  have s := complete_sq (l * ψ x) ((rho ε (lin a x))⁻¹ • lin a x) (grad b ψ x)
  --> s : 0 ≤ ‖grad b ψ x‖ ^ 2 + 2 * (l * ψ x) * ⟪(rho ε (lin a x))⁻¹ • lin a x, grad b ψ x⟫ + (l * ψ x) ^ 2 * ‖(rho ε (lin a x))⁻¹ • lin a x‖ ^ 2
  have r : 0 ≤ l * dot a b * (ε ^ 2 / rho ε (lin a x) ^ 3) * ψ x ^ 2 := by positivity
  linear_combination s + r + (l * ψ x) ^ 2 * unit_le hε (lin a x)

@[simp] lemma lin0 (x : Conf D) : lin ![1, 0] x = x 0 := by simp [lin]
@[simp] lemma lin1 (x : Conf D) : lin ![0, 1] x = x 1 := by simp [lin]
@[simp] lemma lin2 (x : Conf D) : lin ![1, -1] x = x 0 - x 1 := by simp [lin, sub_eq_add_neg]

lemma kinetic_eq (x : Conf D) :
    kinetic ψ x = (‖grad ![1, 0] ψ x‖ ^ 2 + ‖grad ![0, 1] ψ x‖ ^ 2) / 2 := by
  have e0 : ∀ k : Fin D, dir ![1, 0] k =
      Pi.single (M := fun _ => Space D) 0 (EuclideanSpace.single k 1) := fun k => by
    --> k : Fin D  ⊢ dir ![1, 0] k = Pi.single 0 (EuclideanSpace.single k 1)
    funext i; /-> i : Fin 2  ⊢ dir ![1, 0] k i = Pi.single 0 (EuclideanSpace.single k 1) i -/ fin_cases i <;> simp [dir, ek]
  have e1 : ∀ k : Fin D, dir ![0, 1] k =
      Pi.single (M := fun _ => Space D) 1 (EuclideanSpace.single k 1) := fun k => by
    --> k : Fin D  ⊢ dir ![0, 1] k = Pi.single 1 (EuclideanSpace.single k 1)
    funext i; /-> i : Fin 2  ⊢ dir ![0, 1] k i = Pi.single 1 (EuclideanSpace.single k 1) i -/ fin_cases i <;> simp [dir, ek]
  simp only [kinetic, ← sum_sq, grad, e0, e1, Fin.sum_univ_two, ← Finset.sum_div]

/-- The energy, term by term. -/
lemma Test.split (h : Test ψ) (hD : 4 ≤ D) :
    Integrable (fun x => potential x * ψ x ^ 2) ∧
    ∫ x, (kinetic ψ x + potential x * ψ x ^ 2) =
      ((∫ x, ‖grad ![1, 0] ψ x‖ ^ 2) + ∫ x, ‖grad ![0, 1] ψ x‖ ^ 2) / 2 +
        ∫ x, potential x * ψ x ^ 2 ∧
    ∫ x, potential x * ψ x ^ 2 = (∫ x, ‖lin ![1, -1] x‖⁻¹ * ψ x ^ 2) -
      Z * ((∫ x, ‖lin ![1, 0] x‖⁻¹ * ψ x ^ 2) + ∫ x, ‖lin ![0, 1] x‖⁻¹ * ψ x ^ 2) := by
  have i := fun a (ha : 0 < dot a a) => (h.hydrogen hD ha one_pos).1
  --> i : ∀ (a : Fin 2 → ℝ), 0 < dot a a → Integrable (fun x => ‖lin a x‖⁻¹ * ψ x ^ 2) volume
  have i0 := i ![1, 0] (by simp [dot])
  --> i0 : Integrable (fun x => ‖lin ![1, 0] x‖⁻¹ * ψ x ^ 2) volume
  have i1 := i ![0, 1] (by simp [dot])
  --> i1 : Integrable (fun x => ‖lin ![0, 1] x‖⁻¹ * ψ x ^ 2) volume
  have i2 := i ![1, -1] (by simp [dot])
  --> i2 : Integrable (fun x => ‖lin ![1, -1] x‖⁻¹ * ψ x ^ 2) volume
  have e : ∀ x, potential x * ψ x ^ 2 = ‖lin ![1, -1] x‖⁻¹ * ψ x ^ 2 -
      Z * (‖lin ![1, 0] x‖⁻¹ * ψ x ^ 2 + ‖lin ![0, 1] x‖⁻¹ * ψ x ^ 2) := fun x => by
    --> x : Fin 2 → Space D
    --> ⊢ potential x * ψ x ^ 2 = ‖lin ![1, -1] x‖⁻¹ * ψ x ^ 2 - Z * (‖lin ![1, 0] x‖⁻¹ * ψ x ^ 2 + ‖lin ![0, 1] x‖⁻¹ * ψ x ^ 2)
    simp only [potential, lin0, lin1, lin2]; /-> ⊢ (1 / ‖x 0 - x 1‖ - Z / ‖x 0‖ - Z / ‖x 1‖) * ψ x ^ 2 = ‖x 0 - x 1‖⁻¹ * ψ x ^ 2 - Z * (‖x 0‖⁻¹ * ψ x ^ 2 + ‖x 1‖⁻¹ * ψ x ^ 2) -/ ring
  have i3 := (i0.fun_add i1).const_mul Z
  --> i3 : Integrable (fun x => Z * (‖lin ![1, 0] x‖⁻¹ * ψ x ^ 2 + ‖lin ![0, 1] x‖⁻¹ * ψ x ^ 2)) volume
  have iV : Integrable fun x => potential x * ψ x ^ 2 := by simp only [e]; /-> ⊢ Integrable (fun x => ‖lin ![1, -1] x‖⁻¹ * ψ x ^ 2 - Z * (‖lin ![1, 0] x‖⁻¹ * ψ x ^ 2 + ‖lin ![0, 1] x‖⁻¹ * ψ x ^ 2)) volume -/ exact i2.sub i3
  refine ⟨iV, ?_, ?_⟩
  --> ⊢ ∫ (x : Fin 2 → Space D), kinetic ψ x + potential x * ψ x ^ 2 = ((∫ (x : Conf D), ‖grad ![1, 0] ψ x‖ ^ 2) + ∫ (x : Conf D), ‖grad ![0, 1] ψ x‖ ^ 2) / 2 + ∫ (x : Fin 2 → Space D), potential x * ψ x ^ 2
  · simp only [kinetic_eq]
    --> ⊢ ∫ (x : Fin 2 → Space D), (‖grad ![1, 0] ψ x‖ ^ 2 + ‖grad ![0, 1] ψ x‖ ^ 2) / 2 + potential x * ψ x ^ 2 = …
    rw [integral_add (((h.intK _).fun_add (h.intK _)).div_const 2) iV, integral_div,
      integral_add (h.intK _) (h.intK _)]
  --> ⊢ ∫ (x : Fin 2 → Space D), potential x * ψ x ^ 2 = (∫ (x : Conf D), ‖lin ![1, -1] x‖⁻¹ * ψ x ^ 2) - Z * ((∫ (x : Conf D), ‖lin ![1, 0] x‖⁻¹ * ψ x ^ 2) + ∫ (x : Conf D), ‖lin ![0, 1] x‖⁻¹ * ψ x ^ 2)
  · simp only [e]
    --> ⊢ ∫ (x : Fin 2 → Space D), ‖lin ![1, -1] x‖⁻¹ * ψ x ^ 2 - Z * (‖lin ![1, 0] x‖⁻¹ * ψ x ^ 2 + ‖lin ![0, 1] x‖⁻¹ * ψ x ^ 2) = …
    rw [integral_sub i2 i3, integral_const_mul, integral_add i0 i1]

/-- In every dimension from 4 on, `H ≥ min U / (D - 3)²`. -/
theorem Test.lower (h : Test ψ) (hD : 4 ≤ D) {M : ℝ} (hM : Depth M) :
    -M / (D - 3) ^ 2 * ∫ x, ψ x ^ 2 ≤ ∫ x, (kinetic ψ x + potential x * ψ x ^ 2) := by
  have hD' : (0 : ℝ) < D - 3 := by have : (4 : ℝ) ≤ D := mod_cast hD
                                   linarith
  obtain ⟨iV, e, -⟩ := h.split hD
  --> iV : Integrable (fun x => potential x * ψ x ^ 2) volume
  --> e : ∫ (x : Fin 2 → Space D), kinetic ψ x + potential x * ψ x ^ 2 = ((∫ (x : Conf D), ‖grad ![1, 0] ψ x‖ ^ 2) + ∫ (x : Conf D), ‖grad ![0, 1] ψ x‖ ^ 2) / 2 + ∫ (x : Fin 2 → Space D), potential x * ψ x ^ 2
  obtain ⟨i0, l0⟩ := h.hardy hD ![1, 0] ![0, 1] (by simp [dot]) (by simp [dot])
    (by simpa using ae_G hD)
  --> i0 : Integrable (fun x => (↑D - 3) ^ 2 / 4 * ‖lin ![0, 1] x‖ ^ 2 / G (lin ![1, 0] x) (lin ![0, 1] x) * ψ x ^ 2) volume
  --> l0 : ∫ (x : Conf D), (↑D - 3) ^ 2 / 4 * ‖lin ![0, 1] x‖ ^ 2 / G (lin ![1, 0] x) (lin ![0, 1] x) * ψ x ^ 2 ≤ ∫ (x : Conf D), ‖grad ![1, 0] ψ x‖ ^ 2
  obtain ⟨i1, l1⟩ := h.hardy hD ![0, 1] ![1, 0] (by simp [dot]) (by simp [dot])
    (by simpa [G_comm] using ae_G hD)
  --> i1 : Integrable (fun x => (↑D - 3) ^ 2 / 4 * ‖lin ![1, 0] x‖ ^ 2 / G (lin ![0, 1] x) (lin ![1, 0] x) * ψ x ^ 2) volume
  --> l1 : ∫ (x : Conf D), (↑D - 3) ^ 2 / 4 * ‖lin ![1, 0] x‖ ^ 2 / G (lin ![0, 1] x) (lin ![1, 0] x) * ψ x ^ 2 ≤ ∫ (x : Conf D), ‖grad ![0, 1] ψ x‖ ^ 2
  have i2 := (i0.fun_add i1).div_const 2
  --> i2 : Integrable (fun x => ((↑D - 3) ^ 2 / 4 * ‖lin ![0, 1] x‖ ^ 2 / G (lin ![1, 0] x) (lin ![0, 1] x) * ψ x ^ 2 + (↑D - 3) ^ 2 / 4 * ‖lin ![1, 0] x‖ ^ 2 / G (lin ![0, 1] x) (lin ![1, 0] x) * ψ x ^ 2) / 2) volume
  have := integral_mono_ae (h.intN.const_mul (-M / (D - 3) ^ 2)) (i2.fun_add iV)
    ((ae_G hD).mono fun x hx => ?_)
  --> this : ∫ (x : Conf D), -M / (↑D - 3) ^ 2 * ψ x ^ 2 ≤ ∫ (x : Conf D), ((↑D - 3) ^ 2 / 4 * ‖lin ![0, 1] x‖ ^ 2 / G (lin ![1, 0] x) (lin ![0, 1] x) * ψ x ^ 2 + (↑D - 3) ^ 2 / 4 * ‖lin ![1, 0] x‖ ^ 2 / G (lin ![0, 1] x) (lin ![1, 0] x) * ψ x ^ 2) / 2 + potential x * ψ x ^ 2
  · rw [integral_add i2 iV, integral_div, integral_add i0 i1, integral_const_mul] at this
    --> this : -M / (↑D - 3) ^ 2 * ∫ (a : Conf D), ψ a ^ 2 ≤ ((∫ (a : Conf D), (↑D - 3) ^ 2 / 4 * ‖lin ![0, 1] a‖ ^ 2 / G (lin ![1, 0] a) (lin ![0, 1] a) * ψ a ^ 2) + ∫ (a : Conf D), (↑D - 3) ^ 2 / 4 * ‖lin ![1, 0] a‖ ^ 2 / G (lin ![0, 1] a) (lin ![1, 0] a) * ψ a ^ 2) / 2 + ∫ (a : Conf D), potential a * ψ a ^ 2
    linarith
  --> x : Conf D;  hx : 0 < G (x 0) (x 1)
  --> ⊢ (fun x => -M / (↑D - 3) ^ 2 * ψ x ^ 2) x ≤ (fun i => ((↑D - 3) ^ 2 / 4 * ‖lin ![0, 1] i‖ ^ 2 / G (lin ![1, 0] i) (lin ![0, 1] i) * ψ i ^ 2 + (↑D - 3) ^ 2 / 4 * ‖lin ![1, 0] i‖ ^ 2 / G (lin ![0, 1] i) (lin ![1, 0] i) * ψ i ^ 2) / 2 + potential i * ψ i ^ 2) x
  have p := fun a (ha : 0 < dot a a) => lin_pos ha hx
  --> p : ∀ (a : Fin 2 → ℝ), 0 < dot a a → 0 < ‖lin a x‖
  have p0 := p ![1, 0] (by simp [dot])
  --> p0 : 0 < ‖lin ![1, 0] x‖
  have p1 := p ![0, 1] (by simp [dot])
  --> p1 : 0 < ‖lin ![0, 1] x‖
  have p2 := p ![1, -1] (by simp [dot])
  --> p2 : 0 < ‖lin ![1, -1] x‖
  simp only [lin0, lin1, lin2, potential, G_comm (x 1)] at p0 p1 p2 ⊢
  --> p0 : 0 < ‖x 0‖;  p1 : 0 < ‖x 1‖;  p2 : 0 < ‖x 0 - x 1‖
  --> ⊢ -M / (↑D - 3) ^ 2 * ψ x ^ 2 ≤ ((↑D - 3) ^ 2 / 4 * ‖x 1‖ ^ 2 / G (x 0) (x 1) * ψ x ^ 2 + (↑D - 3) ^ 2 / 4 * ‖x 0‖ ^ 2 / G (x 0) (x 1) * ψ x ^ 2) / 2 + (1 / ‖x 0 - x 1‖ - Z / ‖x 0‖ - Z / ‖x 1‖) * ψ x ^ 2
  have hk := pow_pos hD' 2
  --> hk : 0 < (↑D - 3) ^ 2
  generalize (D - 3 : ℝ) ^ 2 = k at hk
  --> k : ℝ;  hk : 0 < k
  --> ⊢ -M / k * ψ x ^ 2 ≤ (k / 4 * ‖x 1‖ ^ 2 / G (x 0) (x 1) * ψ x ^ 2 + k / 4 * ‖x 0‖ ^ 2 / G (x 0) (x 1) * ψ x ^ 2) / 2 + …
  have g : gram (‖x 0‖ / k) (‖x 1‖ / k) (‖x 0 - x 1‖ / k) = G (x 0) (x 1) / k ^ 4 := by
    rw [G_eq]; unfold gram; /-> ⊢ (‖x 0‖ / k) ^ 2 * (‖x 1‖ / k) ^ 2 - (((‖x 0‖ / k) ^ 2 + (‖x 1‖ / k) ^ 2 - (‖x 0 - x 1‖ / k) ^ 2) / 2) ^ 2 = (‖x 0‖ ^ 2 * ‖x 1‖ ^ 2 - ((‖x 0‖ ^ 2 + ‖x 1‖ ^ 2 - ‖x 0 - x 1‖ ^ 2) / 2) ^ 2) / k ^ 4 -/ ring
  have := hM _ _ _ (div_pos p0 hk) (div_pos p1 hk) (div_pos p2 hk) (by rw [g]; /-> ⊢ 0 < G (x 0) (x 1) / k ^ 4 -/ positivity)
  --> this : -M ≤ U (‖x 0‖ / k) (‖x 1‖ / k) (‖x 0 - x 1‖ / k)
  refine (mul_le_mul_of_nonneg_right (div_le_div_of_nonneg_right this hk.le) (sq_nonneg _)).trans_eq ?_
  --> ⊢ U (‖x 0‖ / k) (‖x 1‖ / k) (‖x 0 - x 1‖ / k) / k * ψ x ^ 2 = …
  rw [U, g]; field_simp; /-> ⊢ (‖x 1‖ * (‖x 0‖ * (k * (‖x 0‖ ^ 2 + ‖x 1‖ ^ 2) * ‖x 0 - x 1‖ + 8 * G (x 0) (x 1)) - 8 * G (x 0) (x 1) * ‖x 0 - x 1‖ * Z) - ‖x 0‖ * 8 * G (x 0) (x 1) * ‖x 0 - x 1‖ * Z) * ψ x ^ 2 * 4 * 2 = 8 * ψ x ^ 2 * (‖x 0‖ * k * ‖x 1‖ * ‖x 0 - x 1‖ * (‖x 1‖ ^ 2 + ‖x 0‖ ^ 2) + G (x 0) (x 1) * 4 * 2 * (‖x 1‖ * (‖x 0‖ - ‖x 0 - x 1‖ * Z) - ‖x 0‖ * ‖x 0 - x 1‖ * Z)) -/ ring

lemma ratio_lim (c : ℝ) : Tendsto (fun D : ℕ => (D : ℝ) / (D - c)) atTop (𝓝 1) := by
  simpa [sub_eq_add_neg] using tendsto_natCast_div_add_atTop (-c)

theorem claim_of_depth {M b : ℝ} (hM : Depth M) (hb : M < b) : Claim (-b) := by
  have t := ((ratio_lim 3).pow 2).const_mul M
  --> t : Tendsto (fun x => M * (↑x / (↑x - 3)) ^ 2) atTop (𝓝 (M * 1 ^ 2))
  filter_upwards [t.eventually_lt_const (by simpa using hb), eventually_ge_atTop 4] with D h hD ψ h1 h2
  --> D : ℕ;  h : M * (↑D / (↑D - 3)) ^ 2 < b;  hD : 4 ≤ D;  ψ : (Fin 2 → Space D) → ℝ
  --> h1 : ContDiff ℝ (↑⊤) ψ;  h2 : HasCompactSupport ψ
  --> ⊢ -b / ↑D ^ 2 * ∫ (x : Fin 2 → Space D), ψ x ^ 2 ≤ ∫ (x : Fin 2 → Space D), kinetic ψ x + potential x * ψ x ^ 2
  refine le_trans (mul_le_mul_of_nonneg_right ?_ (integral_nonneg fun x => sq_nonneg _))
    (Test.lower ⟨h1, h2⟩ hD hM)
  --> ⊢ -b / ↑D ^ 2 ≤ -M / (↑D - 3) ^ 2
  rw [div_le_iff₀ (by positivity)]
  --> ⊢ -b ≤ -M / (↑D - 3) ^ 2 * ↑D ^ 2
  rw [div_pow] at h
  --> h : M * (↑D ^ 2 / (↑D - 3) ^ 2) < b
  linear_combination h

end
end LargeD

/-! ## Part 2. The global minimum of the effective potential is a root of an explicit polynomial

With `R² = r₁² + r₂²`, a triangle's shape is `s = (r₁ + r₂) / R` and `w = r₁₂ / R`.
Then `U = 1 / (2 R² H) - B / R`, whose minimum over `R` is `-Φ`. -/

namespace LargeD
noncomputable section
open Filter Topology

def H (s w : ℝ) : ℝ := (s ^ 2 - 1) ^ 2 - (w ^ 2 - 1) ^ 2
def B (s w : ℝ) : ℝ := 2 * Z * s / (s ^ 2 - 1) - w⁻¹
def Φ (s w : ℝ) : ℝ := H s w * B s w ^ 2 / 2

/-- The shapes of triangles whose Coulomb energy is negative. -/
structure Dom (s w : ℝ) : Prop where
  s1 : 1 < s
  s2 : s ^ 2 ≤ 2
  w0 : 0 < w
  h : 0 < H s w
  b : 0 < B s w

variable {s w M : ℝ}

lemma t_pos (h : 1 < s) : 0 < s ^ 2 - 1 := by nlinarith

lemma shape_eq {p q R : ℝ} (hp : 0 < p) (hq : 0 < q) (hR : 0 < R) (e1 : p ^ 2 + q ^ 2 = R ^ 2)
    (e2 : p + q = s * R) (w : ℝ) :
    gram p q (w * R) = R ^ 4 / 4 * H s w ∧ Z / p + Z / q = 2 * Z * s / (s ^ 2 - 1) / R ∧
      U p q (w * R) = 1 / (2 * R ^ 2) / H s w - B s w / R := by
  have t : s ^ 2 - 1 = 2 * p * q / R ^ 2 := by
    field_simp; /-> ⊢ (s ^ 2 - 1) * R ^ 2 = 2 * p * q -/ linear_combination e1 - (p + q + s * R) * e2
  have g : gram p q (w * R) = R ^ 4 / 4 * H s w := by rw [gram, H, t, e1]; field_simp; /-> ⊢ (p ^ 2 * q ^ 2 * 2 ^ 2 - R ^ 4 * (1 - w ^ 2) ^ 2) * 4 = 2 ^ 2 * (p ^ 2 * q ^ 2 * 2 ^ 2 - R ^ 4 * (w ^ 2 - 1) ^ 2) -/ ring
  have a : Z / p + Z / q = 2 * Z * s / (s ^ 2 - 1) / R := by
    rw [t, eq_div_of_mul_eq hR.ne' e2.symm]; field_simp; /-> ⊢ Z * (q + p) = Z * (p + q) -/ ring
  refine ⟨g, a, ?_⟩
  --> ⊢ U p q (w * R) = 1 / (2 * R ^ 2) / H s w - B s w / R
  have : R ^ 2 / (8 * (R ^ 4 / 4 * H s w)) = 1 / (2 * R ^ 2) / H s w := by
    rw [← mul_assoc, ← div_div]; congr 1; field_simp; /-> ⊢ 4 * 2 = 8 -/ ring
  rw [U, g, e1, this, B]; /-> ⊢ 1 / (2 * R ^ 2) / H s w + 1 / (w * R) - Z / p - Z / q = 1 / (2 * R ^ 2) / H s w - (2 * Z * s / (s ^ 2 - 1) - w⁻¹) / R -/ linear_combination -a

lemma depth_of_shape (h0 : 0 ≤ M) (h : ∀ s w, Dom s w → Φ s w ≤ M) : Depth M := by
  intro p q r hp hq hr hG
  --> p q r : ℝ;  hp : 0 < p;  hq : 0 < q;  hr : 0 < r;  hG : 0 < gram p q r  ⊢ -M ≤ U p q r
  obtain ⟨R, hR, e1⟩ : ∃ R > 0, p ^ 2 + q ^ 2 = R ^ 2 :=
    ⟨√(p ^ 2 + q ^ 2), by positivity, (Real.sq_sqrt (by positivity)).symm⟩
  obtain ⟨s, hs, e2⟩ : ∃ s > 0, p + q = s * R := ⟨(p + q) / R, by positivity, by field_simp⟩
  obtain ⟨w, hw, rfl⟩ : ∃ w > 0, r = w * R := ⟨r / R, by positivity, by field_simp⟩
  --> ⊢ -M ≤ U p q (w * R)
  obtain ⟨g, -, u⟩ := shape_eq hp hq hR e1 e2 w
  --> g : gram p q (w * R) = R ^ 4 / 4 * H s w;  u : U p q (w * R) = 1 / (2 * R ^ 2) / H s w - B s w / R
  have hH : 0 < H s w := (mul_pos_iff_of_pos_left (by positivity)).1 (g ▸ hG)
  rw [u]
  --> ⊢ -M ≤ 1 / (2 * R ^ 2) / H s w - B s w / R
  rcases le_or_gt (B s w) 0 with hB | hB
  --> hB : B s w ≤ 0
  · have : 0 ≤ 1 / (2 * R ^ 2) / H s w := by positivity
    linarith [div_nonpos_of_nonpos_of_nonneg hB hR.le]
  --> hB : 0 < B s w
  have e3 : s ^ 2 = (p + q) ^ 2 / (p ^ 2 + q ^ 2) := by rw [e1, e2]; /-> ⊢ s ^ 2 = (s * R) ^ 2 / R ^ 2 -/ field_simp
  have s1 : 1 < s ^ 2 := by rw [e3, one_lt_div (by positivity)]; /-> ⊢ p ^ 2 + q ^ 2 < (p + q) ^ 2 -/ linarith [mul_pos hp hq]
  have s2 : s ^ 2 ≤ 2 := by rw [e3, div_le_iff₀ (by positivity)]; /-> ⊢ (p + q) ^ 2 ≤ 2 * (p ^ 2 + q ^ 2) -/ linarith [sq_nonneg (p - q)]
  refine (neg_le_neg (h s w ⟨by nlinarith, s2, hw, hH, hB⟩)).trans ?_
  --> ⊢ -Φ s w ≤ 1 / (2 * R ^ 2) / H s w - B s w / R
  have : 0 ≤ (H s w * B s w - 1 / R) ^ 2 / (2 * H s w) := by positivity
  refine (le_add_of_nonneg_right this).trans_eq ?_
  --> ⊢ -Φ s w + (H s w * B s w - 1 / R) ^ 2 / (2 * H s w) = 1 / (2 * R ^ 2) / H s w - B s w / R
  rw [Φ]; field_simp; /-> ⊢ -(H s w ^ 2 * B s w ^ 2 * R ^ 2) + (H s w * B s w * R - 1) ^ 2 = 1 - H s w * B s w * 2 * R -/ ring

/-- Without the repulsion. -/
lemma Dom.crude (d : Dom s w) : Φ s w ≤ 2 * Z ^ 2 * s ^ 2 := by
  have t := t_pos d.s1
  --> t : 0 < s ^ 2 - 1
  have := d.b
  --> this : 0 < B s w
  have h : H s w ≤ (s ^ 2 - 1) ^ 2 := sub_le_self _ (sq_nonneg _)
  have b : B s w ≤ 2 * Z * s / (s ^ 2 - 1) := sub_le_self _ (inv_pos.2 d.w0).le
  calc Φ s w ≤ (s ^ 2 - 1) ^ 2 * (2 * Z * s / (s ^ 2 - 1)) ^ 2 / 2 := by unfold Φ; /-> ⊢ H s w * B s w ^ 2 / 2 ≤ (s ^ 2 - 1) ^ 2 * (2 * Z * s / (s ^ 2 - 1)) ^ 2 / 2 -/ gcongr
    _ = _ := by field_simp

lemma Dom.triangle (d : Dom s w) : w ≤ s := by
  have := abs_le_of_sq_le_sq' (sub_pos.1 d.h).le (t_pos d.s1).le
  --> this : -(s ^ 2 - 1) ≤ w ^ 2 - 1 ∧ w ^ 2 - 1 ≤ s ^ 2 - 1
  nlinarith [d.s1]

theorem depth_free : Depth (4 * Z ^ 2) :=
  depth_of_shape (by positivity) fun s w d => d.crude.trans (by nlinarith [d.s2, sq_nonneg Z])

/-- With the repulsion `1 / (r₁ + r₂)` of electrons on opposite sides. -/
theorem depth_opposite (h1 : 2 * Z ^ 2 ≤ M) (h2 : (2 * Z - 1 / 2) ^ 2 ≤ M) : Depth M := by
  refine depth_of_shape (le_trans (by positivity) h1) fun s w d => ?_
  --> s w : ℝ;  d : Dom s w  ⊢ Φ s w ≤ M
  have t := t_pos d.s1
  --> t : 0 < s ^ 2 - 1
  have s0 := one_pos.trans d.s1
  --> s0 : 0 < s
  have := d.b
  --> this : 0 < B s w
  have h : H s w ≤ (s ^ 2 - 1) ^ 2 := sub_le_self _ (sq_nonneg _)
  have b : B s w ≤ 2 * Z * s / (s ^ 2 - 1) - s⁻¹ := sub_le_sub_left (inv_anti₀ d.w0 d.triangle) _
  have s2 := sub_nonneg.2 d.s2
  --> s2 : 0 ≤ 2 - s ^ 2
  have : 0 ≤ (s ^ 2 - 1) * (2 - s ^ 2) / (4 * s ^ 2) := by positivity
  calc Φ s w ≤ (s ^ 2 - 1) ^ 2 * (2 * Z * s / (s ^ 2 - 1) - s⁻¹) ^ 2 / 2 := by unfold Φ; /-> ⊢ H s w * B s w ^ 2 / 2 ≤ (s ^ 2 - 1) ^ 2 * (2 * Z * s / (s ^ 2 - 1) - s⁻¹) ^ 2 / 2 -/ gcongr
    _ ≤ (2 - s ^ 2) * (2 * Z ^ 2) + (s ^ 2 - 1) * (2 * Z - 1 / 2) ^ 2 :=
      (le_add_of_nonneg_right this).trans_eq (by field_simp; /-> ⊢ 2 * ((s ^ 2 * 2 * Z - (s ^ 2 - 1)) ^ 2 * 4 + (s ^ 2 - 1) * 2 * (2 - s ^ 2)) = s ^ 2 * 4 * (2 ^ 3 * Z ^ 2 * (2 - s ^ 2) + (s ^ 2 - 1) * (2 ^ 2 * Z - 1) ^ 2) -/ ring)
    _ ≤ M := by linear_combination (2 - s ^ 2) * h1 + (s ^ 2 - 1) * h2

/-- Opening an acute angle to a right angle lowers the energy. -/
lemma Dom.obtuse (d : Dom s w) : ∃ v ∈ Set.Icc 1 2, Φ s w ≤ Φ s v := by
  rcases le_total 1 w with hw | hw
  --> hw : 1 ≤ w
  · exact ⟨w, ⟨hw, d.triangle.trans (by nlinarith [d.s2])⟩, le_rfl⟩
  --> hw : w ≤ 1
  have := d.b
  --> this : 0 < B s w
  have h : H s w ≤ H s 1 := by unfold H; /-> ⊢ (s ^ 2 - 1) ^ 2 - (w ^ 2 - 1) ^ 2 ≤ (s ^ 2 - 1) ^ 2 - (1 ^ 2 - 1) ^ 2 -/ nlinarith [sq_nonneg (w ^ 2 - 1)]
  have := d.h.trans_le h
  --> this : 0 < H s 1
  have b : B s w ≤ B s 1 := sub_le_sub_left (inv_anti₀ d.w0 hw) _
  exact ⟨1, by simp, by unfold Φ; /-> ⊢ H s w * B s w ^ 2 / 2 ≤ H s 1 * B s 1 ^ 2 / 2 -/ gcongr⟩

/-- `-M` is the infimum of the effective potential. -/
structure Best (M : ℝ) : Prop where
  ion : 2 * Z ^ 2 ≤ M
  top : ∀ s w, Dom s w → Φ s w ≤ M
  attained : M = 2 * Z ^ 2 ∨ ∃ s w, Dom s w ∧ 1 ≤ w ∧ Φ s w = M

lemma attraction_wins (hZ : 3 / 4 ≤ Z) (s1 : 1 < s) (s2 : s ^ 2 ≤ 2) : 2 < 2 * Z * s / (s ^ 2 - 1) := by
  rw [lt_div_iff₀ (t_pos s1)]
  --> ⊢ 2 * (s ^ 2 - 1) < 2 * Z * s
  have : s < 3 / 2 := by nlinarith
  nlinarith

theorem exists_best (hZ : 3 / 4 ≤ Z) : ∃ M, Best M := by
  by_cases! h : ∀ s w, Dom s w → Φ s w ≤ 2 * Z ^ 2
  --> h : ∀ (s w : ℝ), Dom s w → Φ s w ≤ 2 * Z ^ 2
  · exact ⟨_, le_rfl, h, .inl rfl⟩
  --> h : ∃ s w, Dom s w ∧ 2 * Z ^ 2 < Φ s w
  obtain ⟨s1, w1, d1, h1⟩ := h
  --> s1 w1 : ℝ;  d1 : Dom s1 w1;  h1 : 2 * Z ^ 2 < Φ s1 w1
  have Z0 : 0 < 2 * Z ^ 2 := by positivity
  have P0 := Z0.trans h1
  --> P0 : 0 < Φ s1 w1
  obtain ⟨s0, hs0, e0⟩ : ∃ s0 > 1, 2 * Z ^ 2 * s0 ^ 2 = Φ s1 w1 :=
    ⟨√(Φ s1 w1 / (2 * Z ^ 2)), Real.lt_sqrt_of_sq_lt (by rwa [one_pow, one_lt_div Z0]),
      by rw [Real.sq_sqrt (by positivity)]; /-> ⊢ 2 * Z ^ 2 * (Φ s1 w1 / (2 * Z ^ 2)) = Φ s1 w1 -/ field_simp⟩
  have box : ∀ s w, Dom s w → Φ s1 w1 ≤ Φ s w →
      ∃ x ∈ Set.Icc s0 √2 ×ˢ Set.Icc (1 : ℝ) 2, Φ s w ≤ Φ x.1 x.2 := fun s w d l => by
    --> s w : ℝ;  d : Dom s w;  l : Φ s1 w1 ≤ Φ s w  ⊢ ∃ x ∈ Set.Icc s0 √2 ×ˢ Set.Icc 1 2, Φ s w ≤ Φ x.1 x.2
    obtain ⟨v, hv, e⟩ := d.obtuse
    --> v : ℝ;  hv : v ∈ Set.Icc 1 2;  e : Φ s w ≤ Φ s v
    have : s0 ^ 2 ≤ s ^ 2 := le_of_mul_le_mul_left (e0.trans_le (l.trans d.crude)) Z0
    exact ⟨(s, v), ⟨⟨(abs_le_of_sq_le_sq' this (one_pos.trans d.s1).le).2,
      Real.le_sqrt_of_sq_le d.s2⟩, hv⟩, e⟩
  obtain ⟨x1, m1, l1⟩ := box _ _ d1 le_rfl
  --> x1 : ℝ × ℝ;  m1 : x1 ∈ Set.Icc s0 √2 ×ˢ Set.Icc 1 2;  l1 : Φ s1 w1 ≤ Φ x1.1 x1.2
  obtain ⟨⟨s, w⟩, ⟨⟨a1, a2⟩, a3, -⟩, mx⟩ := (isCompact_Icc.prod isCompact_Icc).exists_isMaxOn
    (f := fun x : ℝ × ℝ => Φ x.1 x.2) ⟨x1, m1⟩ fun x hx => by
      --> x : ℝ × ℝ;  hx : x ∈ Set.Icc s0 √2 ×ˢ Set.Icc 1 2
      --> ⊢ ContinuousWithinAt (fun x => Φ x.1 x.2) (Set.Icc s0 √2 ×ˢ Set.Icc 1 2) x
      have a := (t_pos (hs0.trans_le hx.1.1)).ne'
      --> a : x.1 ^ 2 - 1 ≠ 0
      have b := (one_pos.trans_le hx.2.1).ne'
      --> b : x.2 ≠ 0
      apply ContinuousAt.continuousWithinAt
      --> ⊢ ContinuousAt (fun x => Φ x.1 x.2) x
      unfold Φ H B; /-> ⊢ ContinuousAt (fun x => ((x.1 ^ 2 - 1) ^ 2 - (x.2 ^ 2 - 1) ^ 2) * (2 * Z * x.1 / (x.1 ^ 2 - 1) - x.2⁻¹) ^ 2 / 2) x -/ fun_prop (disch := assumption)
  --> s w : ℝ;  mx : IsMaxOn (fun x => Φ x.1 x.2) (Set.Icc s0 √2 ×ˢ Set.Icc 1 2) (s, w);  a1 : s0 ≤ (s, w).1
  --> a2 : (s, w).1 ≤ √2;  a3 : 1 ≤ (s, w).2
  dsimp only at a1 a2 a3
  --> a1 : s0 ≤ s;  a2 : s ≤ √2;  a3 : 1 ≤ w
  have l : Φ s1 w1 ≤ Φ s w := l1.trans (mx m1)
  have b1 : 1 < s := hs0.trans_le a1
  have b2 : s ^ 2 ≤ 2 := (Real.le_sqrt' (one_pos.trans b1)).1 a2
  refine ⟨Φ s w, h1.le.trans l, fun s' w' d => ?_, .inr ⟨s, w, ⟨b1, b2, one_pos.trans_le a3, ?_, ?_⟩, a3, rfl⟩⟩
  --> s' w' : ℝ;  d : Dom s' w'  ⊢ Φ s' w' ≤ Φ s w
  · rcases le_total (Φ s' w') (Φ s1 w1) with c | c
    --> c : Φ s' w' ≤ Φ s1 w1
    · exact c.trans l
    --> c : Φ s1 w1 ≤ Φ s' w'
    · obtain ⟨x, m, e⟩ := box _ _ d c
      --> x : ℝ × ℝ;  m : x ∈ Set.Icc s0 √2 ×ˢ Set.Icc 1 2;  e : Φ s' w' ≤ Φ x.1 x.2
      exact e.trans (mx m)
  --> ⊢ 0 < H s w
  · have := P0.trans_le l
    --> this : 0 < Φ s w
    exact pos_of_mul_pos_left (b := B s w ^ 2) (by unfold Φ at this; linarith) (sq_nonneg _)
  --> ⊢ 0 < B s w
  · unfold B; /-> ⊢ 0 < 2 * Z * s / (s ^ 2 - 1) - w⁻¹ -/ linarith [attraction_wins hZ b1 b2, inv_le_one_of_one_le₀ a3]

lemma stationary {f g : ℝ → ℝ} {f' g' x : ℝ} (hf : HasDerivAt f f' x) (hg : HasDerivAt g g' x)
    (f0 : 0 < f x) (g0 : 0 < g x)
    (h : ∀ᶠ y in 𝓝 x, 0 < f y → 0 < g y → f y * g y ^ 2 / 2 ≤ f x * g x ^ 2 / 2) :
    f' * g x + 2 * f x * g' = 0 := by
  have m : IsLocalMax (fun y => f y * g y ^ 2 / 2) x := by
    filter_upwards [h, hf.continuousAt.eventually_const_lt f0, hg.continuousAt.eventually_const_lt g0]
      with y a b c using a b c
  have := m.hasDerivAt_eq_zero ((hf.fun_mul (hg.fun_pow 2)).div_const 2)
  --> this : (f' * g x ^ 2 + f x * (↑2 * g x ^ (2 - 1) * g')) / 2 = 0
  apply mul_left_cancel₀ g0.ne'
  --> ⊢ g x * (f' * g x + 2 * f x * g') = g x * 0
  push_cast at this
  --> this : (f' * g x ^ 2 + f x * (2 * g x ^ 1 * g')) / 2 = 0
  linear_combination 2 * this

lemma crit_w (h : ∀ s' w', Dom s' w' → Φ s' w' ≤ Φ s w) (d : Dom s w) :
    H s w = 2 * w ^ 3 * (w ^ 2 - 1) * B s w := by
  have w0 := d.w0
  --> w0 : 0 < w
  have := stationary (f := H s) (g := B s)
    ((((hasDerivAt_pow 2 w).sub_const 1).fun_pow 2).const_sub _)
    ((hasDerivAt_inv w0.ne').const_sub _) d.h d.b
    ((lt_mem_nhds w0).mono fun y hy a b => h s y ⟨d.s1, d.s2, hy, a, b⟩)
  --> this : -(↑2 * (w ^ 2 - 1) ^ (2 - 1) * (↑2 * w ^ (2 - 1))) * B s w + 2 * H s w * - -(w ^ 2)⁻¹ = 0
  push_cast at this; field_simp at this
  --> this : 2 * (-(2 * w ^ 3 * (w ^ 2 - 1) * B s w) + H s w) = w ^ 2 * 0
  linarith

lemma crit_s (h : ∀ s' w', Dom s' w' → Φ s' w' ≤ Φ s w) (d : Dom s w) (s2 : s ^ 2 < 2) :
    s * (s ^ 2 - 1) ^ 3 * B s w = H s w * Z * (s ^ 2 + 1) := by
  have t := t_pos d.s1
  --> t : 0 < s ^ 2 - 1
  have dt := (hasDerivAt_pow 2 s).sub_const 1
  --> dt : HasDerivAt (fun x => x ^ 2 - 1) (↑2 * s ^ (2 - 1)) s
  have := stationary (f := (H · w)) (g := (B · w)) ((dt.fun_pow 2).sub_const _)
    ((((hasDerivAt_id' s).const_mul (2 * Z)).fun_div dt t.ne').sub_const _) d.h d.b (by
      --> ⊢ ∀ᶠ (y : ℝ) in 𝓝 s, 0 < H y w → 0 < B y w → H y w * B y w ^ 2 / 2 ≤ H s w * B s w ^ 2 / 2
      filter_upwards [lt_mem_nhds d.s1, (continuousAt_pow s 2).eventually_lt_const s2]
        with y y1 y2 a b using h y w ⟨y1, y2.le, d.w0, a, b⟩)
  --> this : ↑2 * (s ^ 2 - 1) ^ (2 - 1) * (↑2 * s ^ (2 - 1)) * B s w + 2 * H s w * ((2 * Z * 1 * (s ^ 2 - 1) - 2 * Z * s * (↑2 * s ^ (2 - 1))) / (s ^ 2 - 1) ^ 2) = 0
  push_cast at this; field_simp at this
  --> this : 2 ^ 2 * (s * (s ^ 2 - 1) ^ 3 * B s w + H s w * Z * (s ^ 2 - 1 - 2 * s ^ 2)) = (s ^ 2 - 1) ^ 2 * 0
  linarith

/-- The value of a polynomial, given by its coefficients from the constant term up. -/
def ev : List ℚ → ℝ → ℝ
  | [], _ => 0
  | c :: l, x => c + x * ev l x

/-- With `z = Z²`, the depth is a root of this if one electron escapes. -/
def polyIon (z : ℚ) : List ℚ := [-2 * z, 1]

/-- The depth is a root of this if `r₁ = r₂`. -/
def polySym (z : ℚ) : List ℚ := [(1 - 16 * z) ^ 3, 2048 * z ^ 2 + 320 * z - 1, -256 * z]

/-- The depth is a root of this if `r₁ ≠ r₂`. -/
def polyAsym (z : ℚ) : List ℚ :=
  [-64 * (4 * z - 1) ^ 2 * (4 * z + 1) ^ 5,
   64 * (4 * z + 1) ^ 4 * (64 * z ^ 3 + 24 * z ^ 2 - 6 * z + 3),
   -16 * (39936 * z ^ 6 + 52928 * z ^ 5 - 15616 * z ^ 4 + 29340 * z ^ 3 - 2134 * z ^ 2 + 406 * z + 15),
   16 * (14256 * z ^ 5 - 28212 * z ^ 4 + 15238 * z ^ 3 - 3859 * z ^ 2 + 517 * z + 10),
   -4 * (12181 * z ^ 4 - 35738 * z ^ 3 - 5709 * z ^ 2 + 1390 * z + 15),
   4 * (1782 * z ^ 3 - 323 * z ^ 2 + 509 * z + 3), -624 * z ^ 2 - 392 * z - 1, 32 * z]

lemma Dom.B_eq (d : Dom s w) : B s w * (s ^ 2 - 1) * w = 2 * Z * s * w - (s ^ 2 - 1) := by
  have := t_pos d.s1
  --> this : 0 < s ^ 2 - 1
  have := d.w0
  --> this : 0 < w
  unfold B; /-> ⊢ (2 * Z * s / (s ^ 2 - 1) - w⁻¹) * (s ^ 2 - 1) * w = 2 * Z * s * w - (s ^ 2 - 1) -/ field_simp

lemma root_sym {z : ℚ} (hz : (z : ℝ) = Z ^ 2) (d : Dom s w) (s2 : s ^ 2 = 2)
    (cw : H s w = 2 * w ^ 3 * (w ^ 2 - 1) * B s w) : ev (polySym z) (Φ s w) = 0 := by
  have w0 := d.w0
  --> w0 : 0 < w
  have eB := d.B_eq
  --> eB : B s w * (s ^ 2 - 1) * w = 2 * Z * s * w - (s ^ 2 - 1)
  have eH : H s w = w ^ 2 * (2 - w ^ 2) := by rw [H, s2]; /-> ⊢ (2 - 1) ^ 2 - (w ^ 2 - 1) ^ 2 = w ^ 2 * (2 - w ^ 2) -/ ring
  obtain ⟨m, hm⟩ : ∃ m, m = w ^ 2 - 1 := ⟨_, rfl⟩
  have m0 : m ≠ 0 := fun e => d.h.ne' (by rw [cw, ← hm, e]; /-> e : m = 0  ⊢ 2 * w ^ 3 * 0 * B s w = 0 -/ ring)
  rw [s2] at eB
  --> eB : B s w * (2 - 1) * w = 2 * Z * s * w - (2 - 1)
  have e1 : B s w * w = (1 - m) / (2 * m) := by
    rw [eq_div_iff (by positivity), hm]
    --> ⊢ B s w * w * (2 * (w ^ 2 - 1)) = 1 - (w ^ 2 - 1)
    apply mul_left_cancel₀ (pow_pos w0 2).ne'
    --> ⊢ w ^ 2 * (B s w * w * (2 * (w ^ 2 - 1))) = w ^ 2 * (1 - (w ^ 2 - 1))
    linear_combination eH - cw
  have e2 : Φ s w = (1 - m) * ((1 - m) / (2 * m)) ^ 2 / 2 := by rw [← e1, Φ, eH, hm]; /-> ⊢ w ^ 2 * (2 - w ^ 2) * B s w ^ 2 / 2 = (1 - (w ^ 2 - 1)) * (B s w * w) ^ 2 / 2 -/ ring
  have e3 : Z * s = w / (4 * m) := by
    rw [eq_div_iff (by positivity)] at e1 ⊢
    --> e1 : B s w * w * (2 * m) = 1 - m  ⊢ Z * s * (4 * m) = w
    apply mul_left_cancel₀ w0.ne'
    --> ⊢ w * (Z * s * (4 * m)) = w * w
    linear_combination e1 - 2 * m * eB + hm
  have e4 : Z ^ 2 = (1 + m) / (32 * m ^ 2) := by
    have := congrArg (· ^ 2) e3
    --> this : (Z * s) ^ 2 = (w / (4 * m)) ^ 2
    simp only [mul_pow, div_pow, s2, show w ^ 2 = 1 + m by linarith] at this
    --> this : Z ^ 2 * 2 = (1 + m) / (4 ^ 2 * m ^ 2)
    linear_combination this / 2
  simp only [polySym, ev]; push_cast
  --> ⊢ (1 - 16 * ↑z) ^ 3 + Φ s w * (2048 * ↑z ^ 2 + 320 * ↑z - 1 + Φ s w * (-256 * ↑z + Φ s w * 0)) = 0
  rw [hz, e2, e4]; field_simp; /-> ⊢ (m ^ 2 * 32 - 16 * (1 + m)) ^ 3 * 2 ^ 9 + 32 * (1 - m) ^ 3 * (2 ^ 6 * ((1 + m) * ((1 + m) * 2048 + m ^ 2 * 32 * 320) - m ^ 4 * 32 ^ 2) + 32 * (1 - m) ^ 3 * (-((1 + m) * 2 ^ 3 * 256) + 32 * (1 - m) ^ 3 * 0)) = m ^ 6 * 32 ^ 3 * 2 ^ 9 * 0 -/ ring

/-- The asymmetric stationary points form the elliptic curve `v² (t + 1) (t + 2) (t² - t + 2) = 1`,
on which `polyAsym` vanishes. This identity is needed only for `1 < Z² < 2`. -/
def Curve : Prop := 1 < Z ^ 2 → Z ^ 2 < 2 →
  ∀ {z : ℚ} {t v q X : ℝ}, q = t ^ 2 - t + 2 → v ^ 2 * (t + 1) * (t + 2) * q = 1 →
    4 * z * q = 2 * (t + 2) + v * (t + 2) * (t + 2 + (t + 1) * q) →
    X * q = 4 + 4 * (t + 1) * t * v → ev (polyAsym z) X = 0

lemma root_asym (hc : Curve) {z : ℚ} (hz : (z : ℝ) = Z ^ 2) (d : Dom s w) (s2 : s ^ 2 < 2)
    (cw : H s w = 2 * w ^ 3 * (w ^ 2 - 1) * B s w)
    (cs : s * (s ^ 2 - 1) ^ 3 * B s w = H s w * Z * (s ^ 2 + 1)) :
    1 < Z ^ 2 ∧ Z ^ 2 < 2 ∧ ev (polyAsym z) (Φ s w) = 0 := by
  have w0 := d.w0
  --> w0 : 0 < w
  have t0 := t_pos d.s1
  --> t0 : 0 < s ^ 2 - 1
  have eB := d.B_eq
  --> eB : B s w * (s ^ 2 - 1) * w = 2 * Z * s * w - (s ^ 2 - 1)
  have m0 : w ^ 2 - 1 ≠ 0 := fun e => d.h.ne' (by rw [cw, e]; /-> e : w ^ 2 - 1 = 0  ⊢ 2 * w ^ 3 * 0 * B s w = 0 -/ ring)
  have e1 : s * (s ^ 2 - 1) ^ 3 = 2 * Z * w ^ 3 * (w ^ 2 - 1) * (s ^ 2 + 1) := by
    apply mul_left_cancel₀ d.b.ne'
    --> ⊢ B s w * (s * (s ^ 2 - 1) ^ 3) = B s w * (2 * Z * w ^ 3 * (w ^ 2 - 1) * (s ^ 2 + 1))
    linear_combination cs + Z * (s ^ 2 + 1) * cw
  have e2 : ((w ^ 2) ^ 2 - 1) * (s ^ 2 + 1) = (s ^ 2 - 1) ^ 3 := by
    apply mul_left_cancel₀ t0.ne'
    --> ⊢ (s ^ 2 - 1) * (((w ^ 2) ^ 2 - 1) * (s ^ 2 + 1)) = (s ^ 2 - 1) * (s ^ 2 - 1) ^ 3
    unfold H at cw
    --> cw : (s ^ 2 - 1) ^ 2 - (w ^ 2 - 1) ^ 2 = 2 * w ^ 3 * (w ^ 2 - 1) * B s w
    linear_combination (s ^ 4 - 1) * cw + 2 * w ^ 2 * (w ^ 2 - 1) * (s ^ 2 + 1) * eB - 2 * s * e1
  have e3 : Z = s * (1 + w ^ 2) / (2 * w ^ 3) := by
    rw [eq_div_iff (by positivity)]
    --> ⊢ Z * (2 * w ^ 3) = s * (1 + w ^ 2)
    apply mul_left_cancel₀ (show (w ^ 2 - 1) * (s ^ 2 + 1) ≠ 0 by positivity)
    --> ⊢ (w ^ 2 - 1) * (s ^ 2 + 1) * (Z * (2 * w ^ 3)) = (w ^ 2 - 1) * (s ^ 2 + 1) * (s * (1 + w ^ 2))
    linear_combination -e1 - s * e2
  have e4 : Z ^ 2 = s ^ 2 * (1 + w ^ 2) ^ 2 / (4 * (w ^ 2) ^ 3) := by rw [e3]; field_simp; /-> ⊢ s ^ 2 * 4 = s ^ 2 * 2 ^ 2 -/ ring
  have e5 : Φ s w = ((s ^ 2 - 1) ^ 2 - (w ^ 2 - 1) ^ 2) * (s ^ 2 + w ^ 2) ^ 2 /
      (2 * (s ^ 2 - 1) ^ 2 * (w ^ 2) ^ 3) := by rw [Φ, H, B, e3]; field_simp; /-> ⊢ ((s ^ 2 - 1) ^ 2 - (w ^ 2 - 1) ^ 2) * (s ^ 2 * (1 + w ^ 2) - (s ^ 2 - 1) * w ^ 2) ^ 2 = … -/ ring
  have y0 := pow_pos w0 2
  --> y0 : 0 < w ^ 2
  obtain ⟨t, ht⟩ : ∃ t, s ^ 2 = t + 1 := ⟨s ^ 2 - 1, by ring⟩
  clear cw cs eB e1 e3 m0
  simp only [ht, add_sub_cancel_right] at e2 e4 e5 t0 s2
  --> e2 : ((w ^ 2) ^ 2 - 1) * (t + 1 + 1) = t ^ 3
  --> e4 : Z ^ 2 = (t + 1) * (1 + w ^ 2) ^ 2 / (4 * (w ^ 2) ^ 3)
  --> e5 : Φ s w = (t ^ 2 - (w ^ 2 - 1) ^ 2) * (t + 1 + w ^ 2) ^ 2 / (2 * t ^ 2 * (w ^ 2) ^ 3);  t0 : 0 < t
  --> s2 : t + 1 < 2
  generalize w ^ 2 = y at e2 e4 e5 y0
  --> y : ℝ;  e2 : (y ^ 2 - 1) * (t + 1 + 1) = t ^ 3;  e4 : Z ^ 2 = (t + 1) * (1 + y) ^ 2 / (4 * y ^ 3)
  --> e5 : Φ s w = (t ^ 2 - (y - 1) ^ 2) * (t + 1 + y) ^ 2 / (2 * t ^ 2 * y ^ 3);  y0 : 0 < y
  have hq : y ^ 2 * (t + 2) / (t + 1) = t ^ 2 - t + 2 := by
    rw [div_eq_iff (by positivity)]; /-> ⊢ y ^ 2 * (t + 2) = (t ^ 2 - t + 2) * (t + 1) -/ linear_combination e2
  have z1 : 1 < Z ^ 2 := by
    have : y ^ 2 < t + 1 := by
      apply lt_of_mul_lt_mul_right (a := t + 2) _ (by positivity)
      --> ⊢ y ^ 2 * (t + 2) < (t + 1) * (t + 2)
      nlinarith [mul_pos t0 t0]
    rw [e4, one_lt_div (by positivity)]
    --> ⊢ 4 * y ^ 3 < (t + 1) * (1 + y) ^ 2
    nlinarith [mul_nonneg (show 0 ≤ t + 1 by positivity) (sq_nonneg (y - 1))]
  have z2 : Z ^ 2 < 2 := by
    have : 0 < y ^ 2 - 1 := pos_of_mul_pos_left (e2 ▸ pow_pos t0 3) (by positivity)
    have y1 : 1 ≤ y := by nlinarith only [this, y0]
    rw [e4, div_lt_iff₀ (by positivity)]
    --> ⊢ (t + 1) * (1 + y) ^ 2 < 2 * (4 * y ^ 3)
    linear_combination (1 + y) ^ 2 * s2 + 2 * (4 * y ^ 2 + 3 * y + 1) * y1
  refine ⟨z1, z2, hc z1 z2 (v := 1 / (y * (t + 2))) hq (by field_simp)
    (by rw [hz, e4]; field_simp; ring) ?_⟩
  --> ⊢ Φ s w * (y ^ 2 * (t + 2) / (t + 1)) = 4 + 4 * (t + 1) * t * (1 / (y * (t + 2)))
  have a : (t - (y - 1)) * (t + 1 + y) = 4 * t * (t + 1) / (t + 2) := by
    rw [eq_div_iff (by positivity)]; /-> ⊢ (t - (y - 1)) * (t + 1 + y) * (t + 2) = 4 * t * (t + 1) -/ linear_combination -e2
  have b : (t + (y - 1)) * (t + 1 + y) = 2 * t * (t * (t + 1) + y * (t + 2)) / (t + 2) := by
    rw [eq_div_iff (by positivity)]; /-> ⊢ (t + (y - 1)) * (t + 1 + y) * (t + 2) = 2 * t * (t * (t + 1) + y * (t + 2)) -/ linear_combination e2
  rw [e5, show (t ^ 2 - (y - 1) ^ 2) * (t + 1 + y) ^ 2 =
    (t - (y - 1)) * (t + 1 + y) * ((t + (y - 1)) * (t + 1 + y)) by ring, a, b]
  --> ⊢ 4 * t * (t + 1) / (t + 2) * (2 * t * (t * (t + 1) + y * (t + 2)) / (t + 2)) / (2 * t ^ 2 * y ^ 3) * (y ^ 2 * (t + 2) / (t + 1)) = …
  field_simp; /-> ⊢ t * (t + 1) + (t + 2) * y = (t + 2) * y + t * (t + 1) -/ ring

def candidates (z : ℚ) : List (List ℚ) :=
  polyIon z :: polySym z :: if 1 < z ∧ z < 2 then [polyAsym z] else []

theorem Best.root (h : Best M) (hc : Curve) {z : ℚ} (hz : (z : ℝ) = Z ^ 2) :
    ∃ P ∈ candidates z, ev P M = 0 := by
  obtain rfl | ⟨s, w, d, -, rfl⟩ := h.attained
  --> h : Best (2 * Z ^ 2)  ⊢ ∃ P ∈ candidates z, ev P (2 * Z ^ 2) = 0
  · exact ⟨polyIon z, by simp [candidates], by simp [polyIon, ev, hz]⟩
  --> s w : ℝ;  d : Dom s w;  h : Best (Φ s w)  ⊢ ∃ P ∈ candidates z, ev P (Φ s w) = 0
  rcases d.s2.eq_or_lt with e | e
  --> e : s ^ 2 = 2
  · exact ⟨_, by simp [candidates], root_sym hz d e (crit_w h.top d)⟩
  --> e : s ^ 2 < 2
  · obtain ⟨z1, z2, b⟩ := root_asym hc hz d e (crit_w h.top d) (crit_s h.top d e)
    --> z1 : 1 < Z ^ 2;  z2 : Z ^ 2 < 2;  b : ev (polyAsym z) (Φ s w) = 0
    rw [← hz] at z1 z2
    --> z1 : 1 < ↑z;  z2 : ↑z < 2
    have : 1 < z ∧ z < 2 := ⟨mod_cast z1, mod_cast z2⟩
    exact ⟨_, by simp [candidates, this], b⟩

lemma Best.le_free (h : Best M) : M ≤ 4 * Z ^ 2 := by
  obtain rfl | ⟨s, w, d, -, rfl⟩ := h.attained
  --> h : Best (2 * Z ^ 2)  ⊢ 2 * Z ^ 2 ≤ 4 * Z ^ 2
  · linarith [sq_nonneg Z]
  --> s w : ℝ;  d : Dom s w;  h : Best (Φ s w)  ⊢ Φ s w ≤ 4 * Z ^ 2
  · nlinarith [d.crude, d.s2, sq_nonneg Z]

theorem Best.claim (h : Best M) {b : ℝ} (hb : M < b) : Claim (-b) :=
  claim_of_depth (depth_of_shape (le_trans (by positivity) h.ion) h.top) hb

end
end LargeD

/-! ## Part 3. Picking the root, and comparing it with a decimal in exact integer arithmetic -/

namespace LargeD

def padd : List ℚ → List ℚ → List ℚ
  | [], q => q
  | a :: p, [] => a :: p
  | a :: p, b :: q => (a + b) :: padd p q

def pmul : List ℚ → List ℚ → List ℚ
  | [], _ => []
  | a :: p, q => padd (q.map (a * ·)) (0 :: pmul p q)

def binom : ℕ → List ℚ
  | 0 => [1]
  | n + 1 => pmul (binom n) [1, 1]

/-- Substitutes `(a + b x) / (1 + x)`, which maps `[0, ∞)` onto `[a, b)`, and clears the denominator. -/
def moebius (a b : ℚ) : List ℚ → List ℚ
  | [] => []
  | c :: p => padd ((binom p.length).map (c * ·)) (pmul (moebius a b p) [a, b])

lemma ev_padd (p q : List ℚ) (x : ℝ) : ev (padd p q) x = ev p x + ev q x := by
  induction p generalizing q with
  | nil => simp [padd, ev]
  | cons a p ih => cases q <;> simp [padd, ev, ih]; ring

lemma ev_smul (a : ℚ) (p : List ℚ) (x : ℝ) : ev (p.map (a * ·)) x = a * ev p x := by
  induction p with
  --> ⊢ ev (List.map (fun x => a * x) []) x = ↑a * ev [] x
  | nil => simp [ev]
  --> c : ℚ;  ih : ev (List.map (fun x => a * x) p) x = ↑a * ev p x
  --> ⊢ ev (List.map (fun x => a * x) (c :: p)) x = ↑a * ev (c :: p) x
  | cons c p ih => simp [ev, ih]; /-> ⊢ ↑a * ↑c + x * (↑a * ev p x) = ↑a * (↑c + x * ev p x) -/ ring

lemma ev_pmul (p q : List ℚ) (x : ℝ) : ev (pmul p q) x = ev p x * ev q x := by
  induction p with
  --> ⊢ ev (pmul [] q) x = ev [] x * ev q x
  | nil => simp [pmul, ev]
  --> c : ℚ;  ih : ev (pmul p q) x = ev p x * ev q x  ⊢ ev (pmul (c :: p) q) x = ev (c :: p) x * ev q x
  | cons c p ih => simp [pmul, ev, ev_padd, ev_smul, ih]; /-> ⊢ ↑c * ev q x + x * (ev p x * ev q x) = (↑c + x * ev p x) * ev q x -/ ring

lemma ev_binom (n : ℕ) (x : ℝ) : ev (binom n) x = (1 + x) ^ n := by
  induction n with
  --> ⊢ ev (binom 0) x = (1 + x) ^ 0
  | zero => simp [binom, ev]
  --> ih : ev (binom n) x = (1 + x) ^ n  ⊢ ev (binom (n + 1)) x = (1 + x) ^ (n + 1)
  | succ n ih => simp [binom, ev, ev_pmul, ih, pow_succ]

lemma ev_moebius {a b : ℚ} (p : List ℚ) {y : ℝ} (ha : a ≤ y) (hb : y < b) :
    ∃ k > 0, ev (moebius a b p) ((y - a) / (b - y)) = k * ev p y := by
  have h1 := sub_nonneg.2 ha
  --> h1 : 0 ≤ y - ↑a
  have h2 := sub_pos.2 hb
  --> h2 : 0 < ↑b - y
  have x0 : 0 ≤ (y - a) / (b - y) := by positivity
  have e : a + (y - a) / (b - y) * b = (1 + (y - a) / (b - y)) * y := by field_simp; /-> ⊢ ↑a * (↑b - y) + (y - ↑a) * ↑b = y * (↑b - y + (y - ↑a)) -/ ring
  generalize (y - a) / (b - y) = x at x0 e
  --> x : ℝ;  x0 : 0 ≤ x;  e : ↑a + x * ↑b = (1 + x) * y  ⊢ ∃ k > 0, ev (moebius a b p) x = k * ev p y
  refine ⟨(1 + x) ^ p.length / (1 + x), by positivity, ?_⟩
  --> ⊢ ev (moebius a b p) x = (1 + x) ^ p.length / (1 + x) * ev p y
  induction p with
  --> ⊢ ev (moebius a b []) x = (1 + x) ^ [].length / (1 + x) * ev [] y
  | nil => simp [moebius, ev]
  --> c : ℚ;  ih : ev (moebius a b p) x = (1 + x) ^ p.length / (1 + x) * ev p y
  --> ⊢ ev (moebius a b (c :: p)) x = (1 + x) ^ (c :: p).length / (1 + x) * ev (c :: p) y
  | cons c p ih => simp [moebius, ev, ev_padd, ev_pmul, ev_smul, ev_binom, ih, e]; field_simp; /-> ⊢ (1 + x) * (1 + x) ^ p.length * (↑c + ev p y * y) = (↑c + ev p y * y) * (1 + x) ^ (p.length + 1) -/ ring

/-- All the coefficients are positive. -/
abbrev Pos (p : List ℚ) : Prop := p ≠ [] ∧ ∀ c ∈ p, 0 < c

lemma ev_mono {p : List ℚ} (h : ∀ c ∈ p, 0 < c) {x y : ℝ} (hx : 0 ≤ x) (hy : x ≤ y) :
    0 ≤ ev p x ∧ ev p x ≤ ev p y := by
  induction p with
  --> h : ∀ c ∈ [], 0 < c  ⊢ 0 ≤ ev [] x ∧ ev [] x ≤ ev [] y
  | nil => simp [ev]
  | cons c p ih =>
    --> c : ℚ;  ih : (∀ c ∈ p, 0 < c) → 0 ≤ ev p x ∧ ev p x ≤ ev p y;  h : ∀ c_1 ∈ c :: p, 0 < c_1
    --> ⊢ 0 ≤ ev (c :: p) x ∧ ev (c :: p) x ≤ ev (c :: p) y
    rw [List.forall_mem_cons] at h
    --> h : 0 < c ∧ ∀ x ∈ p, 0 < x
    obtain ⟨a, b⟩ := ih h.2
    --> a : 0 ≤ ev p x;  b : ev p x ≤ ev p y
    exact ⟨add_nonneg (mod_cast h.1.le) (mul_nonneg hx a),
      add_le_add le_rfl (mul_le_mul hy b a (hx.trans hy))⟩

lemma ev_pos {p : List ℚ} (h : Pos p) {x : ℝ} (hx : 0 ≤ x) : 0 < ev p x := by
  obtain _ | ⟨c, p⟩ := p
  --> h : Pos []  ⊢ 0 < ev [] x
  · exact (h.1 rfl).elim
  --> c : ℚ;  h : Pos (c :: p)  ⊢ 0 < ev (c :: p) x
  have h := List.forall_mem_cons.1 h.2
  --> h : 0 < c ∧ ∀ x ∈ p, 0 < x
  exact add_pos_of_pos_of_nonneg (mod_cast h.1) (mul_nonneg hx (ev_mono h.2 hx le_rfl).1)

lemma ev_strict {p : List ℚ} (h : Pos p.tail) : StrictMonoOn (ev p) (Set.Ici 0) := by
  obtain _ | ⟨c, p⟩ := p
  --> h : Pos [].tail  ⊢ StrictMonoOn (ev []) (Set.Ici 0)
  · exact (h.1 rfl).elim
  --> c : ℚ;  h : Pos (c :: p).tail  ⊢ StrictMonoOn (ev (c :: p)) (Set.Ici 0)
  exact fun x hx y hy l => add_lt_add_of_le_of_lt le_rfl (mul_lt_mul l (ev_mono h.2 hx l.le).2 (ev_pos h hx) hy)

/-- `d ^ degree` times the polynomial's value at `m / d`. -/
def hom (m d : ℕ) : List ℤ → ℤ
  | [] => 0
  | c :: p => c * (d ^ p.length : ℕ) + m * hom m d p

lemma hom_eq (m : ℕ) {d : ℕ} (hd : 0 < d) (p : List ℤ) :
    (hom m d p : ℝ) = d ^ p.length / d * ev (p.map Int.cast) (m / d) := by
  induction p with
  --> ⊢ ↑(hom m d []) = ↑d ^ [].length / ↑d * ev (List.map Int.cast []) (↑m / ↑d)
  | nil => simp [hom, ev]
  --> c : ℤ;  ih : ↑(hom m d p) = ↑d ^ p.length / ↑d * ev (List.map Int.cast p) (↑m / ↑d)
  --> ⊢ ↑(hom m d (c :: p)) = ↑d ^ (c :: p).length / ↑d * ev (List.map Int.cast (c :: p)) (↑m / ↑d)
  | cons c p ih => simp [hom, ev, ih]; field_simp; /-> ⊢ ↑d ^ p.length * ↑d * (↑c * ↑d + ↑m * ev (List.map Int.cast p) (↑m / ↑d)) = (↑c * ↑d + ↑m * ev (List.map Int.cast p) (↑m / ↑d)) * ↑d ^ (p.length + 1) -/ ring

/-- A triangle of shape `(s, w)` shows that the depth is at least `a`, and it is below `b > 4 Z²`.
In between, Descartes' rule of signs leaves one root of the candidate `k P`, and none of the others. -/
structure Cert where
  (charge s w a b k : ℚ)
  (P : List ℤ)

def Cert.start (c : Cert) : Bool :=
  let h := (c.s ^ 2 - 1) ^ 2 - (c.w ^ 2 - 1) ^ 2
  let b := 2 * c.charge * c.s / (c.s ^ 2 - 1) - c.w⁻¹
  c.a ≤ 2 * c.charge ^ 2 ∨ 1 < c.s ∧ c.s ^ 2 ≤ 2 ∧ 0 < c.w ∧ 0 < h ∧ 0 < b ∧ c.a ≤ h * b ^ 2 / 2

def Cert.valid (c : Cert) : Bool :=
  3 / 4 ≤ c.charge ∧ c.start ∧ c.k ≠ 0 ∧ 4 * c.charge ^ 2 < c.b ∧
    Pos (moebius c.a c.b (c.P.map Int.cast)).tail ∧
    ∀ R ∈ candidates (c.charge ^ 2), R = (c.P.map Int.cast).map (c.k * ·) ∨ Pos (moebius c.a c.b R)

/-- Decides whether `m / d` exceeds the depth. -/
def Cert.above (c : Cert) (m d : ℕ) : Bool :=
  c.b.num * d ≤ m * c.b.den ∨ c.a.num * d ≤ m * c.a.den ∧ 0 < hom m d c.P

theorem Cert.spec (c : Cert) (hc : Curve) (hZ : Z = c.charge) (hv : c.valid) :
    3 / 4 ≤ Z ∧ ∃ M, Best M ∧ ∀ m e, M < OfScientific.ofScientific m true e ↔ c.above m (10 ^ e) := by
  obtain ⟨z, st, k, zb, T, R⟩ := of_decide_eq_true hv
  --> z : 3 / 4 ≤ c.charge;  st : c.start = true;  k : c.k ≠ 0;  zb : 4 * c.charge ^ 2 < c.b
  --> T : Pos (moebius c.a c.b (List.map Int.cast c.P)).tail
  --> R : ∀ R ∈ candidates (c.charge ^ 2), R = List.map (fun x => c.k * x) (List.map Int.cast c.P) ∨ Pos (moebius c.a c.b R)
  have z : 3 / 4 ≤ Z := by rw [hZ]; /-> ⊢ 3 / 4 ≤ ↑c.charge -/ simpa using (Rat.cast_le (K := ℝ)).2 z
  obtain ⟨M, h⟩ := exists_best z
  --> M : ℝ;  h : Best M
  refine ⟨z, M, h, fun m e => ?_⟩
  --> m e : ℕ
  have aM : c.a ≤ M := by
    obtain a | ⟨s1, s2, w0, hh, b, a⟩ := of_decide_eq_true st
    --> a : c.a ≤ 2 * c.charge ^ 2
    · exact le_trans (by rw [hZ]; exact_mod_cast a) h.ion
    --> s1 : 1 < c.s;  s2 : c.s ^ 2 ≤ 2;  w0 : 0 < c.w;  hh : 0 < (c.s ^ 2 - 1) ^ 2 - (c.w ^ 2 - 1) ^ 2
    --> b : 0 < 2 * c.charge * c.s / (c.s ^ 2 - 1) - c.w⁻¹
    --> a : c.a ≤ ((c.s ^ 2 - 1) ^ 2 - (c.w ^ 2 - 1) ^ 2) * (2 * c.charge * c.s / (c.s ^ 2 - 1) - c.w⁻¹) ^ 2 / 2
    · refine le_trans ?_ (h.top c.s c.w ⟨mod_cast s1, mod_cast s2, mod_cast w0, ?_, ?_⟩)
      --> ⊢ ↑c.a ≤ Φ ↑c.s ↑c.w
      · rw [Φ, H, B, hZ]; /-> ⊢ ↑c.a ≤ ((↑c.s ^ 2 - 1) ^ 2 - (↑c.w ^ 2 - 1) ^ 2) * (2 * ↑c.charge * ↑c.s / (↑c.s ^ 2 - 1) - (↑c.w)⁻¹) ^ 2 / 2 -/ exact_mod_cast a
      --> ⊢ 0 < H ↑c.s ↑c.w
      · rw [H]; /-> ⊢ 0 < (↑c.s ^ 2 - 1) ^ 2 - (↑c.w ^ 2 - 1) ^ 2 -/ exact_mod_cast hh
      --> ⊢ 0 < B ↑c.s ↑c.w
      · rw [B, hZ]; /-> ⊢ 0 < 2 * ↑c.charge * ↑c.s / (↑c.s ^ 2 - 1) - (↑c.w)⁻¹ -/ exact_mod_cast b
  have Mb : M < c.b := h.le_free.trans_lt (by rw [hZ]; /-> ⊢ 4 * ↑c.charge ^ 2 < ↑c.b -/ exact_mod_cast zb)
  have zero : ∀ P, ev P M = 0 → ev (moebius c.a c.b P) ((M - c.a) / (c.b - M)) = 0 := fun P r => by
    --> P : List ℚ;  r : ev P M = 0  ⊢ ev (moebius c.a c.b P) ((M - ↑c.a) / (↑c.b - M)) = 0
    obtain ⟨_, -, e⟩ := ev_moebius P aM Mb
    --> e : ev (moebius c.a c.b P) ((M - ↑c.a) / (↑c.b - M)) = w✝ * ev P M
    rw [e, r, mul_zero]
  have x0 : 0 ≤ (M - c.a) / (c.b - M) := div_nonneg (by linarith) (by linarith)
  have root : ev (c.P.map Int.cast) M = 0 := by
    obtain ⟨P, mem, r⟩ := h.root hc (z := c.charge ^ 2) (by simp [hZ])
    --> P : List ℚ;  mem : P ∈ candidates (c.charge ^ 2);  r : ev P M = 0
    obtain rfl | p := R P mem
    --> mem : List.map (fun x => c.k * x) (List.map Int.cast c.P) ∈ candidates (c.charge ^ 2)
    --> r : ev (List.map (fun x => c.k * x) (List.map Int.cast c.P)) M = 0
    · rw [ev_smul] at r; /-> r : ↑c.k * ev (List.map Int.cast c.P) M = 0 -/ exact (mul_eq_zero.1 r).resolve_left (mod_cast k)
    --> p : Pos (moebius c.a c.b P)
    · exact ((ev_pos p x0).ne' (zero P r)).elim
  have key : ∀ y : ℝ, c.a ≤ y → y < c.b → (0 < ev (c.P.map Int.cast) y ↔ M < y) := fun y ay yb => by
    --> y : ℝ;  ay : ↑c.a ≤ y;  yb : y < ↑c.b  ⊢ 0 < ev (List.map Int.cast c.P) y ↔ M < y
    obtain ⟨_, k0, e⟩ := ev_moebius (c.P.map Int.cast) ay yb
    --> k0 : w✝ > 0
    --> e : ev (moebius c.a c.b (List.map Int.cast c.P)) ((y - ↑c.a) / (↑c.b - y)) = w✝ * ev (List.map Int.cast c.P) y
    have := (ev_strict T).lt_iff_lt x0 (div_nonneg (sub_nonneg.2 ay) (sub_pos.2 yb).le)
    --> this : ev (moebius c.a c.b (List.map Int.cast c.P)) ((M - ↑c.a) / (↑c.b - M)) < ev (moebius c.a c.b (List.map Int.cast c.P)) ((y - ↑c.a) / (↑c.b - y)) ↔ (M - ↑c.a) / (↑c.b - M) < (y - ↑c.a) / (↑c.b - y)
    rw [zero _ root, e, mul_pos_iff_of_pos_left k0, div_lt_div_iff₀ (sub_pos.2 Mb) (sub_pos.2 yb)] at this
    --> this : 0 < ev (List.map Int.cast c.P) y ↔ (M - ↑c.a) * (↑c.b - y) < (y - ↑c.a) * (↑c.b - M)
    rw [this]; /-> ⊢ (M - ↑c.a) * (↑c.b - y) < (y - ↑c.a) * (↑c.b - M) ↔ M < y -/ constructor <;> intro <;> nlinarith
  have sci : (OfScientific.ofScientific m true e : ℝ) = m / (10 ^ e : ℕ) := by
    rw [← Rat.cast_ofScientific]
    --> ⊢ ↑(OfScientific.ofScientific m true e) = ↑m / ↑(10 ^ e)
    show ((Rat.ofScientific m true e : ℚ) : ℝ) = _
    --> ⊢ ↑(Rat.ofScientific m true e) = ↑m / ↑(10 ^ e)
    simp [Rat.ofScientific_true_def, Rat.mkRat_eq_div]
  have d0 : 0 < 10 ^ e := by positivity
  rw [sci]; generalize 10 ^ e = d at d0
  --> d : ℕ;  d0 : 0 < d  ⊢ M < ↑m / ↑d ↔ c.above m d = true
  have e1 : ∀ a : ℚ, a.num * d ≤ m * a.den ↔ (a : ℝ) ≤ m / d := fun a => by
    --> a : ℚ  ⊢ a.num * ↑d ≤ ↑m * ↑a.den ↔ ↑a ≤ ↑m / ↑d
    rw [Rat.cast_def, div_le_div_iff₀ (by positivity) (by positivity)]; /-> ⊢ a.num * ↑d ≤ ↑m * ↑a.den ↔ ↑a.num * ↑d ≤ ↑m * ↑a.den -/ norm_cast
  have e2 : 0 < hom m d c.P ↔ 0 < ev (c.P.map Int.cast) (m / d) := by
    rw [← Int.cast_pos (R := ℝ), hom_eq m d0, mul_pos_iff_of_pos_left (by positivity)]
  rw [above, decide_eq_true_iff, e1, e1, e2]
  --> ⊢ M < ↑m / ↑d ↔ ↑c.b ≤ ↑m / ↑d ∨ ↑c.a ≤ ↑m / ↑d ∧ 0 < ev (List.map Int.cast c.P) (↑m / ↑d)
  rcases le_or_gt (c.b : ℝ) (m / d) with u | u
  --> u : ↑c.b ≤ ↑m / ↑d
  · exact iff_of_true (Mb.trans_le u) (.inl u)
  --> u : ↑m / ↑d < ↑c.b
  rw [or_iff_right u.not_ge]
  --> ⊢ M < ↑m / ↑d ↔ ↑c.a ≤ ↑m / ↑d ∧ 0 < ev (List.map Int.cast c.P) (↑m / ↑d)
  exact ⟨fun l => ⟨aM.trans l.le, (key _ (aM.trans l.le) u).2 l⟩, fun l => (key _ l.1 u).1 l.2⟩

theorem Cert.lower (c : Cert) (hc : Curve) (hZ : Z = c.charge) (hv : c.valid) {m e : ℕ} (h : c.above m (10 ^ e)) :
    Claim (-OfScientific.ofScientific m true e) := by
  obtain ⟨-, M, b, s⟩ := c.spec hc hZ hv
  --> M : ℝ;  b : Best M
  --> s : ∀ (m e : ℕ), M < OfScientific.ofScientific m true e ↔ c.above m (10 ^ e) = true
  exact b.claim ((s m e).2 h)

end LargeD

/-! ## Part 4. Correlated Gaussians, cut off far away, reach the effective potential -/

namespace LargeD
noncomputable section
open Filter Topology
open scoped RealInnerProductSpace

variable {D : ℕ}

/-- How far `ψ` is from being annihilated by `b·∇ + a·x`, as a Gaussian is. -/
def defect (a b : Fin 2 → ℝ) (ψ : Conf D → ℝ) : ℝ := ∫ x, ‖grad b ψ x + ψ x • lin a x‖ ^ 2

lemma Test.intE {ψ : Conf D → ℝ} (h : Test ψ) (a b : Fin 2 → ℝ) :
    Integrable fun x => ‖grad b ψ x + ψ x • lin a x‖ ^ 2 :=
  h.int (((h.gcont b).add (h.cont.smul (lin_cont a))).norm.pow 2)
    fun x a b => by simp [a, grad_zero b]

/-- Along the sequence `ψ`, the upper limit of `f / ‖ψ‖²` is at most `c`. -/
def Le (ψ : ℕ → Conf D → ℝ) (f : ℕ → ℝ) (c : ℝ) : Prop :=
  ∀ ε > 0, ∀ᶠ n in atTop, f n ≤ (c + ε) * ∫ x, ψ n x ^ 2

variable {ψ : ℕ → Conf D → ℝ} {f g : ℕ → ℝ} {c d : ℝ} {a b : Fin 2 → ℝ}

lemma Le.add (hf : Le ψ f c) (hg : Le ψ g d) : Le ψ (fun n => f n + g n) (c + d) := fun ε hε => by
  --> ⊢ ∀ᶠ (n : ℕ) in atTop, (fun n => f n + g n) n ≤ (c + d + ε) * ∫ (x : Conf D), ψ n x ^ 2
  filter_upwards [hf _ (half_pos hε), hg _ (half_pos hε)] with n a b
  --> n : ℕ;  a : f n ≤ (c + ε / 2) * ∫ (x : Conf D), ψ n x ^ 2
  --> b : g n ≤ (d + ε / 2) * ∫ (x : Conf D), ψ n x ^ 2
  --> ⊢ f n + g n ≤ (c + d + ε) * ∫ (x : Conf D), ψ n x ^ 2
  linarith

lemma Le.mul (hf : Le ψ f c) (hd : 0 < d) : Le ψ (fun n => d * f n) (d * c) := fun ε hε => by
  --> ⊢ ∀ᶠ (n : ℕ) in atTop, (fun n => d * f n) n ≤ (d * c + ε) * ∫ (x : Conf D), ψ n x ^ 2
  filter_upwards [hf _ (div_pos hε hd)] with n a
  --> n : ℕ;  a : f n ≤ (c + ε / d) * ∫ (x : Conf D), ψ n x ^ 2
  --> ⊢ d * f n ≤ (d * c + ε) * ∫ (x : Conf D), ψ n x ^ 2
  refine (mul_le_mul_of_nonneg_left a hd.le).trans_eq ?_
  --> ⊢ d * ((c + ε / d) * ∫ (x : Conf D), ψ n x ^ 2) = (d * c + ε) * ∫ (x : Conf D), ψ n x ^ 2
  field_simp

lemma Le.absorb (hg : Le ψ g 0)
    (h : ∀ ε > 0, ∃ C > 0, ∀ n, f n ≤ (c + ε) * (∫ x, ψ n x ^ 2) + C * g n) : Le ψ f c := fun ε hε => by
  --> ⊢ ∀ᶠ (n : ℕ) in atTop, f n ≤ (c + ε) * ∫ (x : Conf D), ψ n x ^ 2
  obtain ⟨C, hC, h⟩ := h _ (half_pos hε)
  --> C : ℝ;  hC : C > 0;  h : ∀ (n : ℕ), f n ≤ ((c + ε / 2) * ∫ (x : Conf D), ψ n x ^ 2) + C * g n
  filter_upwards [hg.mul hC _ (half_pos hε)] with n a
  --> n : ℕ;  a : C * g n ≤ (C * 0 + ε / 2) * ∫ (x : Conf D), ψ n x ^ 2
  linarith [h n]

lemma kinetic_le (h : ∀ n, Test (ψ n)) (hD : 4 ≤ D) (hs : 0 < dot a b)
    (he : Le ψ (fun n => defect a b (ψ n)) 0) :
    Le ψ (fun n => ∫ x, ‖grad b (ψ n) x‖ ^ 2) (D * dot a b / 2) := by
  have hd : HasDiv (D := D) b (lin a) fun _ => D * dot a b :=
    ⟨lin_cont a, fun _ _ => dot a b, fun _ => continuous_const,
      fun k x => quad_deriv _ 0 fun t => by simp [lin_shift]; ring, by simp⟩
  refine he.absorb fun ε hε => ?_
  --> ε : ℝ;  hε : ε > 0
  --> ⊢ ∃ C > 0, ∀ (n : ℕ), … ≤ ((↑D * dot a b / 2 + ε) * ∫ (x : Conf D), ψ n x ^ 2) + C * defect a b (ψ n)
  obtain ⟨η, hη, rfl⟩ : ∃ η > 0, ε = η * (D * dot a b) :=
    ⟨ε / (D * dot a b), by positivity, by field_simp⟩
  --> ⊢ ∃ C > 0, ∀ (n : ℕ), … ≤ ((↑D * dot a b / 2 + η * (↑D * dot a b)) * ∫ (x : Conf D), ψ n x ^ 2) + C * defect a b (ψ n)
  refine ⟨(1 / 2 + η) ^ 2 / (2 * η), by positivity, fun n => ?_⟩
  --> n : ℕ  ⊢ … ≤ … + (1 / 2 + η) ^ 2 / (2 * η) * defect a b (ψ n)
  have h := h n
  --> h : Test (ψ n)
  rw [defect, ← integral_const_mul, ← integral_const_mul,
    ← integral_add (h.intN.const_mul _) ((h.intE a b).const_mul _)]
  --> ⊢ … ≤ ∫ (a_1 : Conf D), … * ψ n a_1 ^ 2 + (1 / 2 + η) ^ 2 / (2 * η) * ‖grad b (ψ n) a_1 + ψ n a_1 • lin a a_1‖ ^ 2
  refine h.ibp hd (-(1 / 2 + η)) (h.intK b) ((h.intN.const_mul _).add ((h.intE a b).const_mul _))
    (ae_of_all _ fun x => ?_)
  --> x : Conf D
  --> ⊢ ‖grad b (ψ n) x‖ ^ 2 ≤ … * ψ n x ^ 2 + (1 / 2 + η) ^ 2 / (2 * η) * ‖grad b (ψ n) x + ψ n x • lin a x‖ ^ 2 + -(1 / 2 + η) * (↑D * dot a b * ψ n x ^ 2 + 2 * ψ n x * ⟪lin a x, grad b (ψ n) x⟫)
  have s : 0 ≤ ‖(1 / 2 - η) • grad b (ψ n) x + ((1 / 2 + η) * ψ n x) • lin a x‖ ^ 2 / (2 * η) := by
    positivity
  refine (le_add_of_nonneg_right s).trans_eq ?_
  --> ⊢ ‖grad b (ψ n) x‖ ^ 2 + ‖(1 / 2 - η) • grad b (ψ n) x + ((1 / 2 + η) * ψ n x) • lin a x‖ ^ 2 / (2 * η) = …
  simp only [norm_add_sq_real, norm_smul, real_inner_smul_right, mul_pow,
    Real.norm_eq_abs, sq_abs, real_inner_comm (lin a x)]
  --> ⊢ ‖grad b (ψ n) x‖ ^ 2 + ((1 / 2 - η) ^ 2 * ‖grad b (ψ n) x‖ ^ 2 + 2 * ((1 / 2 + η) * ψ n x * ((1 / 2 - η) * ⟪lin a x, grad b (ψ n) x⟫)) + (1 / 2 + η) ^ 2 * ψ n x ^ 2 * ‖lin a x‖ ^ 2) / (2 * η) = … + (1 / 2 + η) ^ 2 / (2 * η) * (‖grad b (ψ n) x‖ ^ 2 + 2 * (ψ n x * ⟪lin a x, grad b (ψ n) x⟫) + ψ n x ^ 2 * ‖lin a x‖ ^ 2) + …
  field_simp; /-> ⊢ ‖grad b (ψ n) x‖ ^ 2 * 2 ^ 3 * η + ((1 - 2 * η) * (‖grad b (ψ n) x‖ ^ 2 * (1 - 2 * η) + 2 * (1 + 2 * η) * ψ n x * ⟪lin a x, grad b (ψ n) x⟫) + (1 + 2 * η) ^ 2 * ψ n x ^ 2 * ‖lin a x‖ ^ 2) = (1 + 2 * η) * (2 ^ 2 * η * ψ n x ^ 2 * ↑D * dot a b + (1 + 2 * η) * (‖grad b (ψ n) x‖ ^ 2 + … + ψ n x ^ 2 * ‖lin a x‖ ^ 2) + -(2 ^ 2 * η * ψ n x * (ψ n x * ↑D * dot a b + 2 * ⟪lin a x, grad b (ψ n) x⟫))) -/ ring

lemma repulsion_le (h : ∀ n, Test (ψ n)) (hD : 4 ≤ D) {r : ℝ} (hr : 0 < r)
    (hs : dot a b = 2 * D ^ 3 * r ^ 2) (he : Le ψ (fun n => defect a b (ψ n)) 0) :
    Le ψ (fun n => ∫ x, ‖lin a x‖⁻¹ * ψ n x ^ 2) (1 / (D * (D - 1) * r)) := by
  have hD' : (0 : ℝ) < D - 1 := by have : (4 : ℝ) ≤ D := mod_cast hD
                                   linarith
  have s0 : 0 < dot a b := by rw [hs]; /-> ⊢ 0 < 2 * ↑D ^ 3 * r ^ 2 -/ positivity
  have l0 : 0 < D ^ 2 * r := by positivity
  intro ε hε
  --> ε : ℝ;  hε : ε > 0
  --> ⊢ ∀ᶠ (n : ℕ) in atTop, … n ≤ (1 / (↑D * (↑D - 1) * r) + ε) * ∫ (x : Conf D), ψ n x ^ 2
  filter_upwards [kinetic_le h hD s0 he (ε * (D ^ 2 * r * dot a b * (D - 1))) (by positivity)] with n k
  --> n : ℕ
  --> k : ∫ (x : Conf D), ‖grad b (ψ n) x‖ ^ 2 ≤ (↑D * dot a b / 2 + ε * (↑D ^ 2 * r * dot a b * (↑D - 1))) * ∫ (x : Conf D), ψ n x ^ 2
  --> ⊢ ∫ (x : Conf D), ‖lin a x‖⁻¹ * ψ n x ^ 2 ≤ (1 / (↑D * (↑D - 1) * r) + ε) * ∫ (x : Conf D), ψ n x ^ 2
  refine ((h n).hydrogen hD s0 l0).2.trans ?_
  --> ⊢ ((∫ (x : Conf D), ‖grad b (ψ n) x‖ ^ 2) + (↑D ^ 2 * r) ^ 2 * ∫ (x : Conf D), ψ n x ^ 2) / (↑D ^ 2 * r * dot a b * (↑D - 1)) ≤ …
  rw [div_le_iff₀ (by positivity)]
  --> ⊢ … + … ≤ ((1 / (↑D * (↑D - 1) * r) + ε) * ∫ (x : Conf D), ψ n x ^ 2) * (↑D ^ 2 * r * dot a b * (↑D - 1))
  refine (add_le_add k le_rfl).trans_eq ?_
  --> ⊢ ((↑D * dot a b / 2 + ε * (↑D ^ 2 * r * dot a b * (↑D - 1))) * ∫ (x : Conf D), ψ n x ^ 2) + … = …
  rw [hs]; field_simp; /-> ⊢ (∫ (x : Conf D), ψ n x ^ 2) * (1 + ↑D * 2 * r * ε * (↑D - 1) + 1) = (2 * ∫ (x : Conf D), ψ n x ^ 2) * (1 + ↑D * r * ε * (↑D - 1)) -/ ring

lemma attraction_point {D y ρ η R s : ℝ} (hD : 4 ≤ D) (hy : 0 < y) (hη : 0 < η) (hs : 0 < s)
    (hρ : y ≤ ρ) (e : ρ ^ 2 = y ^ 2 + η ^ 2) (hR : s * (D - 1) ≤ 2 * R ^ 2) :
    s * ((D - 1) / ρ + η ^ 2 / ρ ^ 3) - 2 * (ρ⁻¹ * y ^ 2) ≤ 4 * R ^ 2 / y - 4 * R + 2 * η := by
  have r0 := hy.trans_le hρ
  --> r0 : 0 < ρ
  have a : (D - 1) / ρ + η ^ 2 / ρ ^ 3 ≤ (D - 1) / y := by
    have h1 : 0 ≤ ρ - y := by linarith
    have h2 : 0 ≤ D - 3 := by linarith
    have : 0 ≤ (ρ - y) * ((D - 3) * ρ ^ 2 + (ρ - y) * (2 * ρ + y)) / (y * ρ ^ 3) := by positivity
    refine (le_add_of_nonneg_right this).trans_eq ?_
    --> ⊢ (D - 1) / ρ + η ^ 2 / ρ ^ 3 + (ρ - y) * ((D - 3) * ρ ^ 2 + (ρ - y) * (2 * ρ + y)) / (y * ρ ^ 3) = (D - 1) / y
    rw [eq_sub_of_add_eq' e.symm]; field_simp; /-> ⊢ y * ((D - 1) * ρ ^ 2 + (ρ ^ 2 - y ^ 2)) + (ρ - y) * (ρ ^ 2 * (D - 3) + (ρ - y) * (ρ * 2 + y)) = (D - 1) * ρ ^ 3 -/ ring
  have b : y - η ≤ ρ⁻¹ * y ^ 2 := by
    have : η ≤ ρ := by nlinarith
    rw [le_inv_mul_iff₀ r0]; /-> ⊢ ρ * (y - η) ≤ y ^ 2 -/ nlinarith
  have c : 2 * R - y ≤ R ^ 2 / y := by rw [le_div_iff₀ hy]; /-> ⊢ (2 * R - y) * y ≤ R ^ 2 -/ nlinarith [sq_nonneg (R - y)]
  linear_combination s * a + 2 * b + 2 * c + hR / y

lemma attraction_le (h : ∀ n, Test (ψ n)) (hD : 4 ≤ D) {r : ℝ} (hr : 0 < r)
    (hs : dot a b = 2 * D ^ 3 * r ^ 2) (he : Le ψ (fun n => defect a b (ψ n)) 0) :
    Le ψ (fun n => -∫ x, ‖lin a x‖⁻¹ * ψ n x ^ 2) (-1 / (D * (D - 1 / 2) * r)) := by
  have D4 : (4 : ℝ) ≤ D := mod_cast hD
  have hD' : (0 : ℝ) < D - 1 / 2 := by linarith
  have s0 : 0 < dot a b := by rw [hs]; positivity
  have R0 : 0 < D * (D - 1 / 2) * r := by positivity
  have hR : dot a b * (D - 1) ≤ 2 * (D * (D - 1 / 2) * r) ^ 2 := by
    rw [hs]; /-> ⊢ 2 * ↑D ^ 3 * r ^ 2 * (↑D - 1) ≤ 2 * (↑D * (↑D - 1 / 2) * r) ^ 2 -/ linarith [sq_nonneg (D * r)]
  generalize D * (D - 1 / 2) * r = R at R0 hR
  --> R : ℝ;  R0 : 0 < R;  hR : dot a b * (↑D - 1) ≤ 2 * R ^ 2
  --> ⊢ Le ψ (fun n => -∫ (x : Conf D), ‖lin a x‖⁻¹ * ψ n x ^ 2) (-1 / R)
  refine he.absorb fun ε hε => ?_
  --> ε : ℝ;  hε : ε > 0
  --> ⊢ ∃ C > 0, ∀ (n : ℕ), … ≤ ((-1 / R + ε) * ∫ (x : Conf D), ψ n x ^ 2) + C * defect a b (ψ n)
  obtain ⟨η, hη, rfl⟩ : ∃ η > 0, ε = 3 * η / (4 * R ^ 2) :=
    ⟨ε * (4 * R ^ 2) / 3, by positivity, by field_simp⟩
  --> ⊢ ∃ C > 0, ∀ (n : ℕ), … ≤ ((-1 / R + 3 * η / (4 * R ^ 2)) * ∫ (x : Conf D), ψ n x ^ 2) + C * defect a b (ψ n)
  refine ⟨1 / (4 * R ^ 2 * η), by positivity, fun n => ?_⟩
  --> n : ℕ  ⊢ … ≤ … + 1 / (4 * R ^ 2 * η) * defect a b (ψ n)
  have h := h n
  --> h : Test (ψ n)
  rw [defect, ← integral_const_mul, ← integral_const_mul, ← integral_neg,
    ← integral_add (h.intN.const_mul _) ((h.intE a b).const_mul _)]
  --> ⊢ ∫ (a_1 : Conf D), -(‖lin a a_1‖⁻¹ * ψ n a_1 ^ 2) ≤ ∫ (a_1 : Conf D), (-1 / R + 3 * η / (4 * R ^ 2)) * ψ n a_1 ^ 2 + 1 / (4 * R ^ 2 * η) * ‖grad b (ψ n) a_1 + ψ n a_1 • lin a a_1‖ ^ 2
  refine h.ibp (unit_div hη a b) (-1 / (4 * R ^ 2)) (h.hydrogen hD s0 one_pos).1.neg
    ((h.intN.const_mul _).add ((h.intE a b).const_mul _)) ((ae_G hD).mono fun x hx => ?_)
  --> x : Conf D;  hx : 0 < G (x 0) (x 1)
  --> ⊢ -(‖lin a x‖⁻¹ * ψ n x ^ 2) ≤ (-1 / R + 3 * η / (4 * R ^ 2)) * ψ n x ^ 2 + 1 / (4 * R ^ 2 * η) * ‖grad b (ψ n) x + ψ n x • lin a x‖ ^ 2 + -1 / (4 * R ^ 2) * (dot a b * ((↑D - 1) / rho η (lin a x) + η ^ 2 / rho η (lin a x) ^ 3) * ψ n x ^ 2 + 2 * ψ n x * ⟪(rho η (lin a x))⁻¹ • lin a x, grad b (ψ n) x⟫)
  have y0 := lin_pos s0 hx
  --> y0 : 0 < ‖lin a x‖
  generalize lin a x = y at y0
  --> y : Space D;  y0 : 0 < ‖y‖
  --> ⊢ -(‖y‖⁻¹ * ψ n x ^ 2) ≤ … + 1 / (4 * R ^ 2 * η) * ‖grad b (ψ n) x + ψ n x • y‖ ^ 2 + -1 / (4 * R ^ 2) * (dot a b * ((↑D - 1) / rho η y + η ^ 2 / rho η y ^ 3) * ψ n x ^ 2 + 2 * ψ n x * ⟪(rho η y)⁻¹ • y, grad b (ψ n) x⟫)
  generalize grad b (ψ n) x = p
  --> p : Space D
  --> ⊢ -(‖y‖⁻¹ * ψ n x ^ 2) ≤ … + 1 / (4 * R ^ 2 * η) * ‖p + ψ n x • y‖ ^ 2 + -1 / (4 * R ^ 2) * (… + 2 * ψ n x * ⟪(rho η y)⁻¹ • y, p⟫)
  generalize ψ n x = u
  --> u : ℝ
  --> ⊢ -(‖y‖⁻¹ * u ^ 2) ≤ (-1 / R + 3 * η / (4 * R ^ 2)) * u ^ 2 + 1 / (4 * R ^ 2 * η) * ‖p + u • y‖ ^ 2 + -1 / (4 * R ^ 2) * (… * u ^ 2 + 2 * u * ⟪(rho η y)⁻¹ • y, p⟫)
  have r0 := rho_pos hη y
  --> r0 : 0 < rho η y
  have h1 := sub_nonneg.2 (attraction_point D4 y0 hη s0 (le_rho η y) (rho_sq η y) hR)
  --> h1 : 0 ≤ 4 * R ^ 2 / ‖y‖ - 4 * R + 2 * η - (dot a b * ((↑D - 1) / rho η y + η ^ 2 / rho η y ^ 3) - 2 * ((rho η y)⁻¹ * ‖y‖ ^ 2))
  have h2 := complete_sq (-η * u) ((rho η y)⁻¹ • y) (p + u • y)
  --> h2 : 0 ≤ ‖p + u • y‖ ^ 2 + 2 * (-η * u) * ⟪(rho η y)⁻¹ • y, p + u • y⟫ + (-η * u) ^ 2 * ‖(rho η y)⁻¹ • y‖ ^ 2
  have h3 := sub_nonneg.2 (unit_le hη y)
  --> h3 : 0 ≤ 1 - ‖(rho η y)⁻¹ • y‖ ^ 2
  have := div_nonneg (add_nonneg (mul_nonneg (add_nonneg h1 (mul_nonneg hη.le h3)) (sq_nonneg u))
    (div_nonneg h2 hη.le)) (show 0 ≤ 4 * R ^ 2 by positivity)
  --> this : 0 ≤ ((4 * R ^ 2 / ‖y‖ - 4 * R + 2 * η - (dot a b * ((↑D - 1) / rho η y + η ^ 2 / rho η y ^ 3) - 2 * ((rho η y)⁻¹ * ‖y‖ ^ 2)) + η * (1 - ‖(rho η y)⁻¹ • y‖ ^ 2)) * u ^ 2 + (‖p + u • y‖ ^ 2 + 2 * (-η * u) * ⟪(rho η y)⁻¹ • y, p + u • y⟫ + (-η * u) ^ 2 * ‖(rho η y)⁻¹ • y‖ ^ 2) / η) / (4 * R ^ 2)
  refine (le_add_of_nonneg_right this).trans_eq ?_
  simp only [inner_add_right, real_inner_smul_left, real_inner_smul_right, real_inner_self_eq_norm_sq]
  generalize ‖(rho η y)⁻¹ • y‖ = w
  --> w : ℝ  ⊢ (long)
  field_simp; ring

/-- The symmetric matrix with entries `α, β, γ`, applied to `b`. -/
def act (α β γ : ℝ) (b : Fin 2 → ℝ) : Fin 2 → ℝ := ![α * b 0 + β * b 1, β * b 0 + γ * b 1]

def form (α β γ : ℝ) (x : Conf D) : ℝ := α * ‖x 0‖ ^ 2 + 2 * β * ⟪x 0, x 1⟫ + γ * ‖x 1‖ ^ 2

lemma form_smooth (α β γ : ℝ) : ContDiff ℝ (⊤ : ℕ∞) (form (D := D) α β γ) := by
  have c := fun i : Fin 2 => contDiff_apply (n := (⊤ : ℕ∞)) ℝ (Space D) i
  --> c : ∀ (i : Fin 2), ContDiff ℝ ↑⊤ fun f => f i
  exact ((contDiff_const.mul ((c 0).norm_sq ℝ)).add (contDiff_const.mul ((c 0).inner ℝ (c 1)))).add
    (contDiff_const.mul ((c 1).norm_sq ℝ))

lemma gauss_int {α β γ : ℝ} (hα : 0 < α) (hγ : 0 < γ) (hd : 0 < α * γ - β ^ 2) :
    Integrable fun x : Conf D => Real.exp (-form α β γ x / 2) ^ 2 := by
  have c0 : 0 < (α * γ - β ^ 2) / (α + γ) := by positivity
  have i : Integrable fun u : Space D => Real.exp (-((α * γ - β ^ 2) / (α + γ)) * ‖u‖ ^ 2) :=
    Integrable.of_integral_ne_zero (by rw [GaussianFourier.integral_rexp_neg_mul_sq_norm c0]; /-> ⊢ (Real.pi / ((α * γ - β ^ 2) / (α + γ))) ^ (↑(Module.finrank ℝ (Space D)) / 2) ≠ 0 -/ positivity)
  have := (form_smooth (D := D) α β γ).continuous
  --> this : Continuous (form α β γ)
  refine (Integrable.fintype_prod (ι := Fin 2) fun _ => i).mono'
    (Continuous.aestronglyMeasurable (by fun_prop)) (ae_of_all _ fun x => ?_)
  --> x : Fin 2 → Space D
  --> ⊢ ‖Real.exp (-form α β γ x / 2) ^ 2‖ ≤ ∏ i, Real.exp (-((α * γ - β ^ 2) / (α + γ)) * ‖x i‖ ^ 2)
  rw [Real.norm_of_nonneg (sq_nonneg _), Fin.prod_univ_two, sq, ← Real.exp_add, ← Real.exp_add,
    Real.exp_le_exp]
  --> ⊢ -form α β γ x / 2 + -form α β γ x / 2 ≤ -((α * γ - β ^ 2) / (α + γ)) * ‖x 0‖ ^ 2 + -((α * γ - β ^ 2) / (α + γ)) * ‖x 1‖ ^ 2
  have : (α * γ - β ^ 2) * (‖x 0‖ ^ 2 + ‖x 1‖ ^ 2) / (α + γ) ≤ form α β γ x := by
    have s := add_nonneg (sq_nonneg ‖α • x 0 + β • x 1‖) (sq_nonneg ‖β • x 0 + γ • x 1‖)
    --> s : 0 ≤ ‖α • x 0 + β • x 1‖ ^ 2 + ‖β • x 0 + γ • x 1‖ ^ 2
    simp only [norm_add_sq_real, norm_smul, real_inner_smul_left, real_inner_smul_right, mul_pow,
      Real.norm_eq_abs, sq_abs] at s
    --> s : 0 ≤ α ^ 2 * ‖x 0‖ ^ 2 + 2 * (β * (α * ⟪x 0, x 1⟫)) + β ^ 2 * ‖x 1‖ ^ 2 + (β ^ 2 * ‖x 0‖ ^ 2 + 2 * (γ * (β * ⟪x 0, x 1⟫)) + γ ^ 2 * ‖x 1‖ ^ 2)
    rw [div_le_iff₀ (by positivity), form]; /-> ⊢ (α * γ - β ^ 2) * (‖x 0‖ ^ 2 + ‖x 1‖ ^ 2) ≤ (α * ‖x 0‖ ^ 2 + 2 * β * ⟪x 0, x 1⟫ + γ * ‖x 1‖ ^ 2) * (α + γ) -/ linarith
  linear_combination this

/-- Smooth cut-offs of a Gaussian are annihilated by its lowering operators in the limit. -/
lemma exists_trial {α β γ : ℝ} (hα : 0 < α) (hγ : 0 < γ) (hd : 0 < α * γ - β ^ 2) :
    ∃ ψ : ℕ → Conf D → ℝ, (∀ n, Test (ψ n)) ∧ (∀ᶠ n in atTop, 0 < ∫ x, ψ n x ^ 2) ∧
      ∀ b, Le ψ (fun n => defect (act α β γ b) b (ψ n)) 0 := by
  obtain ⟨χ, hχ, χ0⟩ : ∃ χ : Conf D → ℝ, Test χ ∧ χ 0 = 1 :=
    let f : ContDiffBump (0 : Conf D) := ⟨1, 2, one_pos, one_lt_two⟩
    ⟨f, ⟨f.contDiff, f.hasCompactSupport⟩, f.one_of_mem_closedBall (by simp [f])⟩
  let g := fun x : Conf D => Real.exp (-form α β γ x / 2)
  have gs : ContDiff ℝ (⊤ : ℕ∞) g := ((form_smooth α β γ).neg.div_const 2).exp
  have gi : Integrable fun x => g x ^ 2 := gauss_int hα hγ hd
  have N0 : 0 < ∫ x, g x ^ 2 := by
    simp only [g, ← Real.exp_nat_mul] at gi ⊢; /-> gi : Integrable (fun x => Real.exp (↑2 * (-form α β γ x / 2))) volume  ⊢ 0 < ∫ (x : Conf D), Real.exp (↑2 * (-form α β γ x / 2)) -/ exact integral_exp_pos gi
  obtain ⟨η, η0, ηt⟩ : ∃ η : ℕ → ℝ, (∀ n, η n ≠ 0) ∧ Tendsto η atTop (𝓝 0) :=
    ⟨_, fun n => by positivity, tendsto_one_div_add_atTop_nhds_zero_nat⟩
  have T : ∀ n, Test fun x => χ (η n • x) * g x := fun n =>
    ⟨(hχ.smooth.comp (contDiff_const_smul _)).mul gs, (hχ.supp.comp_smul (η0 n)).mul_right⟩
  have χc := hχ.cont
  --> χc : Continuous χ
  have Nt : Tendsto (fun n => ∫ x, (χ (η n • x) * g x) ^ 2) atTop (𝓝 (∫ x, g x ^ 2)) := by
    obtain ⟨C, hC⟩ := hχ.supp.exists_bound_of_continuous χc
    --> C : ℝ;  hC : ∀ (x : Conf D), ‖χ x‖ ≤ C
    refine tendsto_integral_of_dominated_convergence _ (fun n => (T n).intN.1) (gi.const_mul (C ^ 2))
      (fun n => ae_of_all _ fun x => ?_) (ae_of_all _ fun x => ?_)
    --> n : ℕ;  x : Conf D  ⊢ ‖(χ (η n • x) * g x) ^ 2‖ ≤ C ^ 2 * g x ^ 2
    · rw [norm_pow, norm_mul, mul_pow, Real.norm_eq_abs (g x), sq_abs]; gcongr; /-> ⊢ ‖χ (η n • x)‖ ≤ C -/ exact hC _
    --> x : Conf D  ⊢ Tendsto (fun n => (χ (η n • x) * g x) ^ 2) atTop (𝓝 (g x ^ 2))
    · have : Continuous fun t : ℝ => (χ (t • x) * g x) ^ 2 := by fun_prop
      exact (this.tendsto' 0 _ (by simp [χ0])).comp ηt
  refine ⟨_, T, Nt.eventually_const_lt N0, fun b ε hε => ?_⟩
  --> b : Fin 2 → ℝ;  ε : ℝ;  hε : ε > 0
  --> ⊢ ∀ᶠ (n : ℕ) in atTop, (fun n => defect (act α β γ b) b fun x => χ (η n • x) * g x) n ≤ (0 + ε) * ∫ (x : Conf D), (fun n x => χ (η n • x) * g x) n x ^ 2
  obtain ⟨C, hC⟩ := (hχ.compact (f := fun x => ‖grad b χ x‖ ^ 2)
    fun x _ a => by simp [grad_zero a]).exists_bound_of_continuous ((hχ.gcont b).norm.pow 2)
  --> C : ℝ;  hC : ∀ (x : Conf D), ‖‖grad b χ x‖ ^ 2‖ ≤ C
  filter_upwards [(((ηt.pow 2).mul_const C).mul_const (∫ x, g x ^ 2)).eventually_lt
    (Nt.const_mul (0 + ε)) (by simpa using mul_pos hε N0)] with n hn
  --> n : ℕ;  hn : η n ^ 2 * C * ∫ (x : Conf D), g x ^ 2 < (0 + ε) * ∫ (x : Conf D), (χ (η n • x) * g x) ^ 2
  --> ⊢ (defect (act α β γ b) b fun x => χ (η n • x) * g x) ≤ (0 + ε) * ∫ (x : Conf D), (χ (η n • x) * g x) ^ 2
  refine le_trans ?_ hn.le
  --> ⊢ (defect (act α β γ b) b fun x => χ (η n • x) * g x) ≤ η n ^ 2 * C * ∫ (x : Conf D), g x ^ 2
  rw [← integral_const_mul]
  --> ⊢ (defect (act α β γ b) b fun x => χ (η n • x) * g x) ≤ ∫ (a : Conf D), η n ^ 2 * C * g a ^ 2
  refine integral_mono ((T n).intE _ _) (gi.const_mul _) fun x => ?_
  --> x : Conf D
  --> ⊢ ‖grad b (fun x => χ (η n • x) * g x) x + (fun x => χ (η n • x) * g x) x • lin (act α β γ b) x‖ ^ 2 ≤ η n ^ 2 * C * g x ^ 2
  have e : grad b (fun x => χ (η n • x) * g x) x + (χ (η n • x) * g x) • lin (act α β γ b) x =
      (η n * g x) • grad b χ (η n • x) := by
    ext k
    --> k : Fin D  ⊢ (… + …).ofLp k = ((η n * g x) • grad b χ (η n • x)).ofLp k
    have d1 : HasDerivAt (fun t : ℝ => form α β γ (x + t • dir b k)) (2 * lin (act α β γ b) x k) 0 :=
      quad_deriv _ (dot (act α β γ b) b) fun t => by
        --> t : ℝ
        --> ⊢ form α β γ (x + t • dir b k) = form α β γ (x + 0 • dir b k) + 2 * (lin (act α β γ b) x).ofLp k * t + dot (act α β γ b) b * t ^ 2
        simp [form, dir, smul_smul, norm_shift, inner_add_left, inner_add_right, inner_smul_left,
          inner_smul_right, lin, act, dot]; /-> ⊢ α * (‖x 0‖ ^ 2 + 2 * (t * b 0) * (x 0).ofLp k + (t * b 0) ^ 2) + 2 * β * (⟪x 0, x 1⟫ + t * b 0 * (x 1).ofLp k + t * b 1 * ((x 0).ofLp k + t * b 0)) + γ * (‖x 1‖ ^ 2 + 2 * (t * b 1) * (x 1).ofLp k + (t * b 1) ^ 2) = α * ‖x 0‖ ^ 2 + 2 * β * ⟪x 0, x 1⟫ + γ * ‖x 1‖ ^ 2 + 2 * ((α * b 0 + β * b 1) * (x 0).ofLp k + (β * b 0 + γ * b 1) * (x 1).ofLp k) * t + ((α * b 0 + β * b 1) * b 0 + (β * b 0 + γ * b 1) * b 1) * t ^ 2 -/ ring
    have d2 := ((hχ.diff (η n • x)).hasFDerivAt.comp x
      ((hasFDerivAt_id x).fun_const_smul (η n))).hasLineDerivAt (dir b k)
    --> d2 : HasLineDerivAt ℝ (χ ∘ HSMul.hSMul (η n)) ((fderiv ℝ χ (η n • x) ∘SL (η n • ContinuousLinearMap.id ℝ (Conf D))) (dir b k)) x (dir b k)
    have := HasDerivAt.unique (((T n).diff x).hasFDerivAt.hasLineDerivAt (dir b k))
      (HasDerivAt.fun_mul d2 (d1.fun_neg.div_const 2).exp)
    --> this : (fderiv ℝ (fun x => χ (η n • x) * g x) x) (dir b k) = (fderiv ℝ χ (η n • x) ∘SL (η n • ContinuousLinearMap.id ℝ (Conf D))) (dir b k) * g (x + 0 • dir b k) + χ (η n • (x + 0 • dir b k)) * (Real.exp (-form α β γ (x + 0 • dir b k) / 2) * (-(2 * (lin (act α β γ b) x).ofLp k) / 2))
    simp only [grad, PiLp.add_apply, PiLp.smul_apply, this]
    --> ⊢ (fderiv ℝ χ (η n • x) ∘SL (η n • ContinuousLinearMap.id ℝ (Conf D))) (dir b k) * g (x + 0 • dir b k) + χ (η n • (x + 0 • dir b k)) * (Real.exp (-form α β γ (x + 0 • dir b k) / 2) * (-(2 * (lin (act α β γ b) x).ofLp k) / 2)) + (χ (η n • x) * g x) • (lin (act α β γ b) x).ofLp k = (η n * g x) • (fderiv ℝ χ (η n • x)) (dir b k)
    simp [g]; /-> ⊢ η n * (fderiv ℝ χ (η n • x)) (dir b k) * Real.exp (-form α β γ x / 2) + χ (η n • x) * (Real.exp (-form α β γ x / 2) * …) + χ (η n • x) * Real.exp (-form α β γ x / 2) * (lin (act α β γ b) x).ofLp k = η n * Real.exp (-form α β γ x / 2) * (fderiv ℝ χ (η n • x)) (dir b k) -/ ring
  simp only [e, norm_smul, mul_pow, Real.norm_eq_abs, sq_abs]
  --> ⊢ η n ^ 2 * g x ^ 2 * ‖grad b χ (η n • x)‖ ^ 2 ≤ η n ^ 2 * C * g x ^ 2
  linear_combination (η n ^ 2 * g x ^ 2) * (le_abs_self _).trans (hC (η n • x))

/-- The variational bound from the Gaussian whose mean triangle has sides `D² p, D² q, D² r`. -/
theorem upper (hZ : 0 < Z) (hD : 4 ≤ D) {e p q r : ℝ} (hp : 0 < p) (hq : 0 < q) (hr : 0 < r)
    (hG : 0 < gram p q r)
    (H : ∀ ψ : Conf D → ℝ, ContDiff ℝ (⊤ : ℕ∞) ψ → HasCompactSupport ψ →
      e / D ^ 2 * ∫ x, ψ x ^ 2 ≤ ∫ x, (kinetic ψ x + potential x * ψ x ^ 2)) :
    e ≤ (p ^ 2 + q ^ 2) / (8 * gram p q r) + D / (D - 1) / r - D / (D - 1 / 2) * (Z / p + Z / q) := by
  have D4 : (4 : ℝ) ≤ D := mod_cast hD
  obtain ⟨g, hg⟩ : ∃ g, g = (p ^ 2 + q ^ 2 - r ^ 2) / 2 := ⟨_, rfl⟩
  have eG : gram p q r = p ^ 2 * q ^ 2 - g ^ 2 := by rw [hg, gram]
  obtain ⟨k, hk⟩ : ∃ k, k = 1 / (2 * D ^ 3 * gram p q r) := ⟨_, rfl⟩
  have k0 : 0 < k := by rw [hk]; /-> ⊢ 0 < 1 / (2 * ↑D ^ 3 * gram p q r) -/ positivity
  have k1 : k * (2 * D ^ 3 * (p ^ 2 * q ^ 2 - g ^ 2)) = 1 := by rw [hk, ← eG]; /-> ⊢ 1 / (2 * ↑D ^ 3 * gram p q r) * (2 * ↑D ^ 3 * gram p q r) = 1 -/ field_simp
  obtain ⟨ψ, T, N, E⟩ := exists_trial (D := D) (α := k * q ^ 2) (β := -k * g) (γ := k * p ^ 2)
    (by positivity) (by positivity) (by rw [eG] at hG; /-> hG : 0 < p ^ 2 * q ^ 2 - g ^ 2  ⊢ 0 < k * q ^ 2 * (k * p ^ 2) - (-k * g) ^ 2 -/ linear_combination k ^ 2 * hG)
  --> ψ : ℕ → Conf D → ℝ;  T : ∀ (n : ℕ), Test (ψ n)
  --> N : ∀ᶠ (n : ℕ) in atTop, 0 < ∫ (x : Conf D), ψ n x ^ 2
  --> E : ∀ (b : Fin 2 → ℝ), Le ψ (fun n => defect (act (k * q ^ 2) (-k * g) (k * p ^ 2) b) b (ψ n)) 0
  have K0 := kinetic_le T hD (by simp [dot, act]; positivity) (E ![1, 0])
  --> K0 : Le ψ (fun n => ∫ (x : Conf D), ‖grad ![1, 0] (ψ n) x‖ ^ 2) (↑D * dot (act (k * q ^ 2) (-k * g) (k * p ^ 2) ![1, 0]) ![1, 0] / 2)
  have K1 := kinetic_le T hD (by simp [dot, act]; positivity) (E ![0, 1])
  --> K1 : Le ψ (fun n => ∫ (x : Conf D), ‖grad ![0, 1] (ψ n) x‖ ^ 2) (↑D * dot (act (k * q ^ 2) (-k * g) (k * p ^ 2) ![0, 1]) ![0, 1] / 2)
  have E' : ∀ u v, Le ψ (fun n => defect ![u, v]
      ![2 * D ^ 3 * (p ^ 2 * u + g * v), 2 * D ^ 3 * (g * u + q ^ 2 * v)] (ψ n)) 0 := fun u v => by
    --> u v : ℝ
    --> ⊢ Le ψ (fun n => defect ![u, v] ![2 * ↑D ^ 3 * (p ^ 2 * u + g * v), 2 * ↑D ^ 3 * (g * u + q ^ 2 * v)] (ψ n)) 0
    convert E _ using 3
    --> ⊢ ![u, v] = act (k * q ^ 2) (-k * g) (k * p ^ 2) …
    funext i; fin_cases i <;> simp [act]
    --> ⊢ u = k * q ^ 2 * (2 * ↑D ^ 3 * (p ^ 2 * u + g * v)) + -(k * g * (2 * ↑D ^ 3 * (g * u + q ^ 2 * v)))
    · linear_combination -u * k1
    --> ⊢ v = -(k * g * (2 * ↑D ^ 3 * (p ^ 2 * u + g * v))) + k * p ^ 2 * (2 * ↑D ^ 3 * (g * u + q ^ 2 * v))
    · linear_combination -v * k1
  have A0 := attraction_le T hD hp (by simp [dot]) (E' 1 0)
  --> A0 : Le ψ (fun n => -∫ (x : Conf D), ‖lin ![1, 0] x‖⁻¹ * ψ n x ^ 2) (-1 / (↑D * (↑D - 1 / 2) * p))
  have A1 := attraction_le T hD hq (by simp [dot]) (E' 0 1)
  --> A1 : Le ψ (fun n => -∫ (x : Conf D), ‖lin ![0, 1] x‖⁻¹ * ψ n x ^ 2) (-1 / (↑D * (↑D - 1 / 2) * q))
  have R := repulsion_le T hD hr (by simp [dot, hg]; ring) (E' 1 (-1))
  --> R : Le ψ (fun n => ∫ (x : Conf D), ‖lin ![1, -1] x‖⁻¹ * ψ n x ^ 2) (1 / (↑D * (↑D - 1) * r))
  have fin : ∀ c, Le ψ (fun n => ∫ x, (kinetic (ψ n) x + potential x * ψ n x ^ 2)) c → e / D ^ 2 ≤ c :=
    fun c h => le_of_forall_pos_le_add fun ε hε => by
      --> c : ℝ;  h : Le ψ (fun n => ∫ (x : Fin 2 → Space D), kinetic (ψ n) x + potential x * ψ n x ^ 2) c
      --> ε : ℝ;  hε : 0 < ε  ⊢ e / ↑D ^ 2 ≤ c + ε
      obtain ⟨n, a, b⟩ := ((h ε hε).and N).exists
      --> n : ℕ
      --> a : (fun n => ∫ (x : Fin 2 → Space D), kinetic (ψ n) x + potential x * ψ n x ^ 2) n ≤ (c + ε) * ∫ (x : Conf D), ψ n x ^ 2
      --> b : 0 < ∫ (x : Conf D), ψ n x ^ 2
      exact le_of_mul_le_mul_right ((H _ (T n).1 (T n).2).trans a) b
  have := fin _ fun ε hε =>
    ((((K0.add K1).mul one_half_pos).add R).add ((A0.add A1).mul hZ) ε hε).mono fun n hn =>
      le_trans (by obtain ⟨-, a, b⟩ := (T n).split hD; linarith) hn
  --> this : e / ↑D ^ 2 ≤ 1 / 2 * (↑D * dot (act (k * q ^ 2) (-k * g) (k * p ^ 2) ![1, 0]) ![1, 0] / 2 + ↑D * dot (act (k * q ^ 2) (-k * g) (k * p ^ 2) ![0, 1]) ![0, 1] / 2) + 1 / (↑D * (↑D - 1) * r) + Z * (-1 / (↑D * (↑D - 1 / 2) * p) + -1 / (↑D * (↑D - 1 / 2) * q))
  rw [div_le_iff₀ (by positivity)] at this
  --> this : e ≤ (… + …) * ↑D ^ 2
  refine this.trans_eq ?_
  --> ⊢ (1 / 2 * (↑D * dot (act (k * q ^ 2) (-k * g) (k * p ^ 2) ![1, 0]) ![1, 0] / 2 + ↑D * dot (act (k * q ^ 2) (-k * g) (k * p ^ 2) ![0, 1]) ![0, 1] / 2) + 1 / (↑D * (↑D - 1) * r) + Z * (-1 / (↑D * (↑D - 1 / 2) * p) + -1 / (↑D * (↑D - 1 / 2) * q))) * ↑D ^ 2 = …
  have h1 : (0 : ℝ) < D - 1 := by linarith
  have h2 : (0 : ℝ) < D - 1 / 2 := by linarith
  generalize (D : ℝ) - 1 / 2 = D2 at h2
  --> D2 : ℝ;  h2 : 0 < D2
  --> ⊢ (… + Z * (-1 / (↑D * D2 * p) + -1 / (↑D * D2 * q))) * ↑D ^ 2 = … - ↑D / D2 * (Z / p + Z / q)
  simp [dot, act, hk]; field_simp; /-> ⊢ (q * p * ((q ^ 2 + p ^ 2) * r * (↑D - 1) + 2 ^ 3 * ↑D * gram p q r) * D2 + 2 ^ 3 * ↑D * gram p q r * r * (↑D - 1) * Z * (-q + -p)) * 8 = 2 ^ 3 * (q * p * D2 * (r * (↑D - 1) * (p ^ 2 + q ^ 2) + ↑D * gram p q r * 8) - ↑D * gram p q r * r * (↑D - 1) * Z * 8 * (q + p)) -/ ring

/-- Where attraction is over twice the repulsion, the Gaussian lies strictly below `U / D²`. -/
theorem not_claim_U (hZ : 0 < Z) {p q r : ℝ} (hp : 0 < p) (hq : 0 < q) (hr : 0 < r)
    (hG : 0 < gram p q r) (hA : 2 / r < Z / p + Z / q) : ¬Claim (U p q r) := fun h => by
  --> ⊢ False
  have t := (tendsto_natCast_atTop_atTop (R := ℝ)).atTop_mul_const (sub_pos.2 hA)
  --> t : Tendsto (fun x => ↑x * (Z / p + Z / q - 2 / r)) atTop atTop
  obtain ⟨D, H, hD, big⟩ := (Eventually.and h ((eventually_ge_atTop 4).and
    (t.eventually_gt_atTop (Z / p + Z / q - 1 / r)))).exists
  --> D : ℕ
  --> H : ∀ (ψ : (Fin 2 → Space D) → ℝ), ContDiff ℝ (↑⊤) ψ → HasCompactSupport ψ → U p q r / ↑D ^ 2 * ∫ (x : Fin 2 → Space D), ψ x ^ 2 ≤ ∫ (x : Fin 2 → Space D), kinetic ψ x + potential x * ψ x ^ 2
  --> hD : 4 ≤ D;  big : Z / p + Z / q - 1 / r < ↑D * (Z / p + Z / q - 2 / r)
  have D4 : (4 : ℝ) ≤ D := mod_cast hD
  have u := upper hZ hD hp hq hr hG H
  --> u : U p q r ≤ (p ^ 2 + q ^ 2) / (8 * gram p q r) + ↑D / (↑D - 1) / r - ↑D / (↑D - 1 / 2) * (Z / p + Z / q)
  have h1 : (0 : ℝ) < D - 1 := by linarith
  have h2 : (0 : ℝ) < D - 1 / 2 := by linarith
  have e : ∀ c : ℝ, 0 < D - c → D / (D - c) = 1 + c / (D - c) := fun c hc => by field_simp; /-> c : ℝ;  hc : 0 < ↑D - c  ⊢ ↑D = ↑D - c + c -/ ring
  have : 1 / r / (D - 1) < (Z / p + Z / q) / 2 / (D - 1 / 2) := by
    rw [div_lt_div_iff₀ h1 h2]; /-> ⊢ 1 / r * (↑D - 1 / 2) < (Z / p + Z / q) / 2 * (↑D - 1) -/ linear_combination big / 2
  rw [e _ h1, e _ h2, U] at u
  --> u : (p ^ 2 + q ^ 2) / (8 * gram p q r) + 1 / r - Z / p - Z / q ≤ (p ^ 2 + q ^ 2) / (8 * gram p q r) + (1 + 1 / (↑D - 1)) / r - (1 + 1 / 2 / (↑D - 1 / 2)) * (Z / p + Z / q)
  exact lt_irrefl (0 : ℝ) (by linear_combination u + this)

/-- The one-electron ion lies strictly below `-2 Z² / D²` in every dimension. -/
theorem not_claim_ion (hZ : 0 < Z) : ¬Claim (-(2 * Z ^ 2)) := fun h => by
  --> ⊢ False
  obtain ⟨D, H, hD⟩ := (Eventually.and h (eventually_ge_atTop 4)).exists
  --> D : ℕ
  --> H : ∀ (ψ : (Fin 2 → Space D) → ℝ), ContDiff ℝ (↑⊤) ψ → HasCompactSupport ψ → -(2 * Z ^ 2) / ↑D ^ 2 * ∫ (x : Fin 2 → Space D), ψ x ^ 2 ≤ ∫ (x : Fin 2 → Space D), kinetic ψ x + potential x * ψ x ^ 2
  --> hD : 4 ≤ D
  have D4 : (4 : ℝ) ≤ D := mod_cast hD
  have k1 : (1 : ℝ) < D / (D - 1 / 2) := by rw [one_lt_div] <;> linarith
  have k2 : (0 : ℝ) < D / (D - 1) := by apply div_pos <;> linarith
  have key := fun p q r hp hq hr hG => upper (p := p) (q := q) (r := r) hZ hD hp hq hr hG H
  --> key : ∀ (p q r : ℝ), 0 < p → 0 < q → 0 < r → 0 < gram p q r → -(2 * Z ^ 2) ≤ (p ^ 2 + q ^ 2) / (8 * gram p q r) + ↑D / (↑D - 1) / r - ↑D / (↑D - 1 / 2) * (Z / p + Z / q)
  generalize (D : ℝ) / (D - 1 / 2) = k at k1 key
  --> k : ℝ;  k1 : 1 < k
  --> key : ∀ (p q r : ℝ), 0 < p → 0 < q → 0 < r → 0 < gram p q r → -(2 * Z ^ 2) ≤ … - k * (Z / p + Z / q)
  generalize (D : ℝ) / (D - 1) = l at k2 key
  --> l : ℝ;  k2 : 0 < l
  --> key : ∀ (p q r : ℝ), 0 < p → 0 < q → 0 < r → 0 < gram p q r → -(2 * Z ^ 2) ≤ (p ^ 2 + q ^ 2) / (8 * gram p q r) + l / r - k * (Z / p + Z / q)
  have c : Continuous fun v : ℝ => 2 * Z ^ 2 + v ^ 2 / 8 + l * v - k * (4 * Z ^ 2 + Z * v) := by fun_prop
  have := ge_of_tendsto (b := -(2 * Z ^ 2)) ((c.tendsto 0).comp tendsto_inv_atTop_zero) ?_
  --> this : -(2 * Z ^ 2) ≤ 2 * Z ^ 2 + 0 ^ 2 / 8 + l * 0 - k * (4 * Z ^ 2 + Z * 0)
  · nlinarith [sq_pos_of_pos hZ]
  --> ⊢ ∀ᶠ (c : ℝ) in atTop, -(2 * Z ^ 2) ≤ ((fun v => 2 * Z ^ 2 + v ^ 2 / 8 + l * v - k * (4 * Z ^ 2 + Z * v)) ∘ fun r => r⁻¹) c
  filter_upwards [eventually_gt_atTop 0] with q hq
  --> q : ℝ;  hq : 0 < q
  --> ⊢ -(2 * Z ^ 2) ≤ ((fun v => 2 * Z ^ 2 + v ^ 2 / 8 + l * v - k * (4 * Z ^ 2 + Z * v)) ∘ fun r => r⁻¹) q
  have g : gram (1 / (4 * Z)) q √((1 / (4 * Z)) ^ 2 + q ^ 2) = (1 / (4 * Z)) ^ 2 * q ^ 2 := by
    rw [gram, Real.sq_sqrt (by positivity)]; /-> ⊢ (1 / (4 * Z)) ^ 2 * q ^ 2 - (((1 / (4 * Z)) ^ 2 + q ^ 2 - ((1 / (4 * Z)) ^ 2 + q ^ 2)) / 2) ^ 2 = (1 / (4 * Z)) ^ 2 * q ^ 2 -/ ring
  have := key (1 / (4 * Z)) q √((1 / (4 * Z)) ^ 2 + q ^ 2) (by positivity) hq (by positivity)
    (by rw [g]; /-> ⊢ 0 < (1 / (4 * Z)) ^ 2 * q ^ 2 -/ positivity)
  --> this : -(2 * Z ^ 2) ≤ ((1 / (4 * Z)) ^ 2 + q ^ 2) / (8 * gram (1 / (4 * Z)) q √((1 / (4 * Z)) ^ 2 + q ^ 2)) + l / √((1 / (4 * Z)) ^ 2 + q ^ 2) - k * (Z / (1 / (4 * Z)) + Z / q)
  have r : q ≤ √((1 / (4 * Z)) ^ 2 + q ^ 2) := Real.le_sqrt_of_sq_le (le_add_of_nonneg_left (sq_nonneg _))
  refine this.trans ((sub_le_sub_right (add_le_add le_rfl
    (div_le_div_of_nonneg_left k2.le hq r)) _).trans_eq ?_)
  --> ⊢ ((1 / (4 * Z)) ^ 2 + q ^ 2) / (8 * gram (1 / (4 * Z)) q √((1 / (4 * Z)) ^ 2 + q ^ 2)) + l / q - k * (Z / (1 / (4 * Z)) + Z / q) = …
  rw [g]; simp only [Function.comp]; field_simp; /-> ⊢ 1 + 4 ^ 2 * Z ^ 2 * q ^ 2 + q * 8 * l - Z * q * 8 * k * (4 * Z * q + 1) = Z ^ 2 * q ^ 2 * 8 * 2 + 1 + q * 8 * l - Z * q * 8 * k * (4 * Z * q + 1) -/ ring

end
end LargeD

/-! ## Part 5. The two bounds meet: `Claim b` holds exactly when `b < min U` -/

namespace LargeD

lemma claim_mono {a b : ℝ} (h : Claim a) (hb : b ≤ a) : Claim b :=
  Filter.Eventually.mono h fun _ H ψ h1 h2 =>
    (mul_le_mul_of_nonneg_right (div_le_div_of_nonneg_right hb (sq_nonneg _))
      (integral_nonneg fun _ => sq_nonneg _)).trans (H ψ h1 h2)

lemma Dom.not_claim (hZ : 3 / 4 ≤ Z) {s w : ℝ} (d : Dom s w) (w1 : 1 ≤ w) : ¬Claim (-Φ s w) := by
  have ⟨s1, s2, w0, h, b⟩ := d
  --> s1 : 1 < s;  s2 : s ^ 2 ≤ 2;  w0 : 0 < w;  h : 0 < H s w;  b : 0 < B s w
  obtain ⟨R, eR⟩ : ∃ R, R = 1 / (H s w * B s w) := ⟨_, rfl⟩
  have hR : 0 < R := by rw [eR]; /-> ⊢ 0 < 1 / (H s w * B s w) -/ positivity
  obtain ⟨c, c0, ec⟩ : ∃ c, 0 ≤ c ∧ c ^ 2 = 2 - s ^ 2 :=
    ⟨_, Real.sqrt_nonneg _, Real.sq_sqrt (sub_nonneg.2 s2)⟩
  have hp : 0 < (s + c) / 2 * R := mul_pos (by linarith) hR
  have hq : 0 < (s - c) / 2 * R := mul_pos (by nlinarith) hR
  obtain ⟨g, a, u⟩ := shape_eq (s := s) hp hq hR (by linear_combination R ^ 2 / 2 * ec) (by ring) w
  --> g : gram ((s + c) / 2 * R) ((s - c) / 2 * R) (w * R) = R ^ 4 / 4 * H s w
  --> a : Z / ((s + c) / 2 * R) + Z / ((s - c) / 2 * R) = 2 * Z * s / (s ^ 2 - 1) / R
  --> u : U ((s + c) / 2 * R) ((s - c) / 2 * R) (w * R) = 1 / (2 * R ^ 2) / H s w - B s w / R
  have e : 1 / (2 * R ^ 2) / H s w - B s w / R = -Φ s w := by rw [eR, Φ]; field_simp; /-> ⊢ 1 - 2 = -1 -/ ring
  rw [← e, ← u]
  --> ⊢ ¬Claim (U ((s + c) / 2 * R) ((s - c) / 2 * R) (w * R))
  refine not_claim_U (by linarith) hp hq (by positivity) (by rw [g]; positivity) ?_
  --> ⊢ 2 / (w * R) < Z / ((s + c) / 2 * R) + Z / ((s - c) / 2 * R)
  rw [a, ← div_div]
  --> ⊢ 2 / w / R < 2 * Z * s / (s ^ 2 - 1) / R
  exact div_lt_div_of_pos_right ((div_le_self two_pos.le w1).trans_lt (attraction_wins hZ s1 s2)) hR

theorem Best.claim_iff (hZ : 3 / 4 ≤ Z) {M : ℝ} (h : Best M) (b : ℝ) : Claim (-b) ↔ M < b := by
  refine ⟨fun c => lt_of_not_ge fun l => ?_, h.claim⟩
  --> c : Claim (-b);  l : b ≤ M  ⊢ False
  have c := claim_mono c (neg_le_neg l)
  --> c : Claim (-M)
  obtain rfl | ⟨s, w, d, w1, rfl⟩ := h.attained
  --> h : Best (2 * Z ^ 2);  l : b ≤ 2 * Z ^ 2;  c : Claim (-(2 * Z ^ 2))
  · exact not_claim_ion (by linarith) c
  --> s w : ℝ;  d : Dom s w;  w1 : 1 ≤ w;  h : Best (Φ s w);  l : b ≤ Φ s w;  c : Claim (-Φ s w)
  · exact d.not_claim hZ w1 c

theorem Cert.both (c : Cert) (hc : Curve) (hZ : Z = c.charge) (hv : c.valid) {m e n f : ℕ}
    (h : (c.above m (10 ^ e) && !c.above n (10 ^ f)) = true) :
    Claim (-OfScientific.ofScientific m true e) ∧ ¬Claim (-OfScientific.ofScientific n true f) := by
  obtain ⟨z, M, b, s⟩ := c.spec hc hZ hv
  --> z : 3 / 4 ≤ Z;  M : ℝ;  b : Best M
  --> s : ∀ (m e : ℕ), M < OfScientific.ofScientific m true e ↔ c.above m (10 ^ e) = true
  rw [b.claim_iff z, b.claim_iff z, s, s]
  --> ⊢ c.above m (10 ^ e) = true ∧ ¬c.above n (10 ^ f) = true
  simpa using h

end LargeD

def certificate : LargeD.Cert where
  charge := 2 / 1
  s := 14142135623 / 10000000000
  w := 10451702599 / 10000000000
  a := 2737769141 / 250000000
  b := 33 / 2
  k := 1 / 1
  P := [-250047, 34047, -1024]

theorem charge_eq : Z = certificate.charge := by norm_num [Z, certificate]

theorem certificate_valid : certificate.valid := by decide +kernel

theorem LargeD.curve : LargeD.Curve := by norm_num [Curve, Z]

theorem main : Facts → Claim (-10.951076564510896589820674…(999000 characters)) ∧ ¬Claim (-10.951076564510896589820674…(999000 characters)) :=
  fun _ => certificate.both LargeD.curve charge_eq certificate_valid (by decide +kernel)
```
